# CHLiN: potential at nucleus: bounds proved in Lean

## Problem

I want rigorous lower and upper bounds on the electrons' Coulomb potential at one nucleus in the ground state of a model transition state for passing a hydrogen atom from LiH to CN. That is the mean of Σ 1/rᵢ, a positive number, where rᵢ is electron i's distance from the hydrogen nucleus at (0, 0, -1.921), in atomic units. The Hamiltonian is the nonrelativistic Coulomb one, with fixed point nuclei, whose positions the Lean file below gives in bohr. If the lowest level is degenerate, I want the least value over its real wave functions.

## Result

The exact value is between 3.04213 and 13.76638. The bounds differ by 78% of the upper one.

## The claim in Lean 4

```lean
import Mathlib

open MeasureTheory

abbrev Space := EuclideanSpace ℝ (Fin 3)

/-- `N` quantum particles: their masses, their potential energy, and a condition on their wave function. -/
structure Particles (N : ℕ) where
  mass : Fin N → ℝ
  potential : (Fin N → Space) → ℝ
  Allowed : ((Fin N → Space) → ℝ) → Prop

def Particles.IsState {N : ℕ} (S : Particles N) (ψ : (Fin N → Space) → ℝ) : Prop :=
  ContDiff ℝ (⊤ : ℕ∞) ψ ∧ HasCompactSupport ψ ∧ S.Allowed ψ ∧ ∫ x, ψ x ^ 2 = 1

noncomputable def kinetic {N : ℕ} (mass : Fin N → ℝ) (ψ : (Fin N → Space) → ℝ)
    (x : Fin N → Space) : ℝ :=
  ∑ i, ∑ k, fderiv ℝ ψ x (Pi.single i (EuclideanSpace.single k 1)) ^ 2 / (2 * mass i)

noncomputable def Particles.energy {N : ℕ} (S : Particles N) (ψ : (Fin N → Space) → ℝ) : ℝ :=
  ∫ x, (kinetic S.mass ψ x + S.potential x * ψ x ^ 2)

noncomputable def Particles.groundEnergy {N : ℕ} (S : Particles N) : ℝ :=
  sInf (S.energy '' {ψ | S.IsState ψ})

/-- The Pauli principle for electrons, of which the first `up` have spin up and the rest spin down. -/
def Pauli {N : ℕ} (up : ℕ) (ψ : (Fin N → Space) → ℝ) : Prop :=
  ∀ i j : Fin N, i ≠ j → (i.val < up ↔ j.val < up) → ∀ x, ψ (x ∘ Equiv.swap i j) = -ψ x

/-- The Coulomb energy of electrons at `x`, among nuclei given as (charge, position). -/
noncomputable def coulomb {N : ℕ} (nuclei : List (ℝ × Space)) (x : Fin N → Space) : ℝ :=
  ∑ i, ((∑ j ∈ Finset.Iio i, 1 / ‖x i - x j‖) - (nuclei.map fun n => n.1 / ‖x i - n.2‖).sum)

/-- The Coulomb repulsion of the nuclei, with each pair counted once. -/
noncomputable def nuclearRepulsion : List (ℝ × Space) → ℝ
  | [] => 0
  | n :: rest => (rest.map fun m => n.1 * m.1 / ‖n.2 - m.2‖).sum + nuclearRepulsion rest

/-- `N` electrons, `up` of them with spin up, among fixed nuclei. -/
noncomputable def molecule (N up : ℕ) (nuclei : List (ℝ × Space)) : Particles N where
  mass _ := 1
  potential x := coulomb nuclei x + nuclearRepulsion nuclei
  Allowed := Pauli up

/-- The same particles, with a further condition on their wave function. -/
def Particles.restrict {N : ℕ} (S : Particles N) (P : ((Fin N → Space) → ℝ) → Prop) : Particles N :=
  { S with Allowed := fun ψ => S.Allowed ψ ∧ P ψ }

/-- The same particles, with `V` added to their potential energy. -/
def Particles.perturb {N : ℕ} (S : Particles N) (V : (Fin N → Space) → ℝ) : Particles N :=
  { S with potential := fun x => S.potential x + V x }

/-- The energy levels, by the min-max principle. They are counted from 0, with multiplicity. -/
noncomputable def Particles.level {N : ℕ} (S : Particles N) (k : ℕ) : ℝ :=
  sInf {E | ∃ ψ : Fin (k + 1) → (Fin N → Space) → ℝ, ∀ c : Fin (k + 1) → ℝ, ∑ a, c a ^ 2 = 1 →
    S.IsState (∑ a, c a • ψ a) ∧ S.energy (∑ a, c a • ψ a) ≤ E}

noncomputable def mean {N : ℕ} (f ψ : (Fin N → Space) → ℝ) : ℝ :=
  ∫ x, f x * ψ x ^ 2

/-- The value of `A` in the ground state, or its least value if there are several: the lower limit of
`A ψ` as the energy of `ψ` tends to the lowest. -/
noncomputable def Particles.groundValue {N : ℕ} (S : Particles N) (A : ((Fin N → Space) → ℝ) → ℝ) : ℝ :=
  sSup {a | ∃ ε > 0, ∀ ψ, S.IsState ψ → S.energy ψ ≤ S.groundEnergy + ε → a ≤ A ψ}

noncomputable def nuclei : List (ℝ × Space) :=
  [(3, !₂[0, 0, -5.657]), (1, !₂[0, 0, -1.921]), (6, !₂[0, 0, 2.648]),
   (7, !₂[0, 0, 0.43])]

noncomputable def quantity : ℝ :=
  (molecule 17 9 nuclei).groundValue (mean fun x => ∑ i, 1 / ‖x i - !₂[0, 0, -1.921]‖)

def Claim (bound : ℝ) : Prop :=
  bound ≤ quantity
```

## Numerical facts

These assertions were checked in ball arithmetic. The proof assumes them, as the proposition `Facts` about exact real numbers, with their definitions in the namespace `Numerics`. A body of `...` stands for an array in the certificate.

```python
def R(i:Nat)->Real: ...
def Z(j:Nat)->Real: ...
def zp(a:Nat)->Real: ...
def ea(v:Nat, k:Nat)->Real: ...
def ec(v:Nat, k:Nat)->Real: ...
def e0(v:Nat)->Real: ...
def ed(v:Nat)->Real: ...
def ob(s:Nat, k:Nat)->Real: ...
def oc(s:Nat, k:Nat)->Real: ...
def od(s:Nat, k:Nat)->Real: ...
def og(s:Nat,k:Nat)->Nat: ...
def mask(s:Nat,j:Nat,i:Nat,g:Nat)->Nat: ...
def mu(s:Nat)->Real: ...
def gam(s:Nat, j:Nat, i:Nat)->Real: ...
def W(s:Nat, m:Nat, k:Nat, j:Nat, i:Nat)->Real: ...
def Q(s:Nat, m:Nat, j:Nat, a:Nat, b:Nat)->Real: ...
def QB(s:Nat, m:Nat, r:Nat, a:Nat, b:Nat)->Real: ...
def QC(s:Nat, m:Nat, j:Nat, r:Nat)->Real: ...
def B(a:Nat, b:Nat)->Real: ...
def ba(a:Nat)->Real: ...
def bc(a:Nat, k:Nat)->Real: ...
def bo(k:Nat, a:Nat)->Real: ...
def nrd()->Nat: ...
def nzd()->Nat: ...
def ned()->Nat: ...
def nmd()->Nat: ...
def nbd()->Nat: ...
def npd()->Nat: ...
def nkd()->Nat: ...
def ngd()->Nat: ...
nr=nrd()
nz=nzd()
ne=ned()
nm=nmd()
nb=nbd()
np=npd()
nk=nkd()
ng=ngd()
def zz(a:Nat)->Real:
    return -5.657 if a==0 else -1.921 if a==1 else 2.648 if a==2 else 0.43
def ch(a:Nat)->Real:
    return 3.0 if a==0 else 1.0 if a==1 else 6.0 if a==2 else 7.0
def lam(s:Nat)->Real:
    return -3.25 if s==0 else 11.0
def q(s:Nat, a:Nat)->Real:
    return ch(a)-(lam(s) if a==1 else 0)
def vol(p:Real)->Real:
    return sqrt(pi/p)**3
def ov(a:Real, b:Real, d:Real)->Real:
    return exp(-(a*b/(a+b))*d)*vol(a+b)
# Trial determinant
assert all(0<ba(a) for a in range(nb))
def bd(a:Nat, b:Nat)->Real:
    return sum((bc(a,k)-bc(b,k))**2 for k in range(3))
@table(nb,nb)
def bS(a:Nat, b:Nat)->Real:
    return ov(ba(a),ba(b),bd(a,b))
@table(nb,nb,3)
def bP(a:Nat, b:Nat, k:Nat)->Real:
    return (ba(a)*bc(a,k)+ba(b)*bc(b,k))/(ba(a)+ba(b))
def cou(p:Real, d:Real)->Real:
    return 2/sqrt(pi)*(sqrt(p)*boys(0,p*d))
def cou2(p:Real, d:Real)->Real:
    return cou(p,d) if p*d<0.00000000000000000001 else sqrt(p)*erf(sqrt(p*d))/sqrt(p*d)
def bT(a:Nat, b:Nat)->Real:
    return bS(a,b)*(ba(a)*ba(b)/(ba(a)+ba(b)))*(3-2*(ba(a)*ba(b)/(ba(a)+ba(b)))*bd(a,b))
def bV(a:Nat, b:Nat, c:Nat)->Real:
    return bS(a,b)*cou(ba(a)+ba(b),bP(a,b,0)**2+bP(a,b,1)**2+(bP(a,b,2)-zz(c))**2)
def eri(a:Nat, b:Nat, c:Nat, d:Nat)->Real:
    return bS(a,b)*bS(c,d)*cou2((ba(a)+ba(b))*(ba(c)+ba(d))/((ba(a)+ba(b))+(ba(c)+ba(d))),sum((bP(a,b,k)-bP(c,d,k))**2 for k in range(3)))
@table(nb,nb,nb,nb)
def erT(a:Nat, b:Nat, c:Nat, d:Nat)->Real:
    return eri(a,b,c,d) if b<=a and d<=c else 0
@table(9,nb)
def gs(k:Nat, c:Nat)->Real:
    return bo(k,c)-sum(sum(bo(k,a)*gs(l,b)*bS(a,b) for a in range(nb) for b in range(nb))/sum(gs(l,a)*gs(l,b)*bS(a,b) for a in range(nb) for b in range(nb))*gs(l,c) for l in range(k))
@table(9)
def gn(k:Nat)->Real:
    return sum(gs(k,a)*gs(k,b)*bS(a,b) for a in range(nb) for b in range(nb))
assert all(0<gn(k) for k in range(9))
@table(17,nb)
def orb(i:Nat, a:Nat)->Real:
    return gs(i%9,a)/sqrt(gn(i%9))
@table(nb,nb)
def Du(a:Nat, b:Nat)->Real:
    return sum(orb(i,a)*orb(i,b) if i<9 else 0 for i in range(17))
@table(nb,nb)
def Dd(a:Nat, b:Nat)->Real:
    return sum(0 if i<9 else orb(i,a)*orb(i,b) for i in range(17))
@table(nb,nb)
def Dt(a:Nat, b:Nat)->Real:
    return sum(orb(i,a)*orb(i,b) for i in range(17))
@table(nb,nb)
def bH(a:Nat, b:Nat)->Real:
    return bT(a,b)-sum(ch(c)*bV(a,b,c) for c in range(4))
E1=sum(orb(i,a)*orb(i,b)*bH(a,b) for i in range(17) for a in range(nb) for b in range(nb))
E2=sum((Dt(a,b)*Dt(c,d)-Du(a,d)*Du(b,c)-Dd(a,d)*Dd(b,c))*erT(max(a,b),min(a,b),max(c,d),min(c,d)) for a in range(nb) for b in range(nb) for c in range(nb) for d in range(nb))
# Gaussian majorants of 1/r and -1/r
def sg(v:Nat)->Real:
    return real(1) if v==0 else -real(1)
def ln(v:Nat)->Nat:
    return ne if v<2 else ng
@table(np+1)
def rp(i:Nat)->Real:
    return exp(real(i)*0.00002-16)
def em(v:Nat, a:Real, b:Real)->Real:
    return e0(v)+sum(min(ec(v,k)*exp(-ea(v,k)*a**2),ec(v,k)*exp(-ea(v,k)*b**2)) for k in range(ln(v)))
assert all(0<ea(v,k) for v in range(4) for k in range(ln(v)))
assert all(max(sg(v)/rp(i),sg(v)/rp(i+1))<=em(v,rp(i),rp(i+1))+ed(v)/rp(i+1)**2 for v in range(4) for i in range(np))
assert all(0<=ed(v) and 0<=e0(v) and (sg(v)+sum(abs(ec(v,k)) for k in range(ln(v)))*rp(0))*rp(0)<=ed(v) for v in range(4))
assert 1/rp(np)<=e0(0) and all(0<=ec(0,k) for k in range(ln(0)))
assert all(v==0 or (sum(abs(ec(v,k))/ea(v,k) for k in range(ln(v)))<=rp(np)) for v in range(4))
assert all(ed(s+2)==0 and e0(s+2)==0 and all(ec(s+2,g)<=0 for g in range(ng)) for s in range(2))
# One-body potential
def ty(s:Nat,a:Nat)->Nat:
    return 0 if 0<q(s,a) else 1
def kap(t:Real)->Real:
    return 1/vol(2*t+2*t)
assert all(0<ob(s,k) and og(s,k)<ng for s in range(2) for k in range(nm))
def ot(s:Nat, k:Nat)->Real:
    return ea(s+2,og(s,k))
def dd(s:Nat, g:Nat, k:Nat)->Real:
    return od(s,k) if og(s,k)==g else 0
def cst(s:Nat)->Real:
    return sum(ec(s+2,g)*(kap(ea(s+2,g))*sum(dd(s,g,k)*dd(s,g,l)*ov(ob(s,k),ob(s,l),(oc(s,k)-oc(s,l))**2) for k in range(nm) for l in range(nm))/2) for g in range(ng))
nt=nm+4*ne
@table(2,nt)
def ta(s:Nat, k:Nat)->Real:
    return 2*ot(s,k)*ob(s,k)/(2*ot(s,k)+ob(s,k)) if k<nm else ea(ty(s,(k-nm)//ne),(k-nm)%ne)
@table(2,nt)
def tz(s:Nat, k:Nat)->Real:
    return oc(s,k) if k<nm else zz((k-nm)//ne)
@table(2,nt)
def tc(s:Nat, k:Nat)->Real:
    return ec(s+2,og(s,k))*od(s,k)*kap(ot(s,k))*vol(2*ot(s,k)+ob(s,k)) if k<nm else abs(q(s,(k-nm)//ne))*ec(ty(s,(k-nm)//ne),(k-nm)%ne)
@table(2)
def v0(s:Nat)->Real:
    return mu(s)+sum(abs(q(s,a))*e0(ty(s,a)) for a in range(4))
@table(2)
def kk(s:Nat)->Real:
    return 1/2-4*sum(abs(q(s,a))*ed(ty(s,a)) for a in range(4))
def cf(s:Nat, j:Nat, i:Nat, k:Nat)->Real:
    return 0 if k<nm and mask(s,j,i,og(s,k))==0 else tc(s,k)
def c0(s:Nat, j:Nat, i:Nat)->Real:
    return v0(s)-sum(0 if mask(s,j,i,g)==0 else ec(s+2,g)/2 for g in range(ng))
assert all(0<ta(s,k) for s in range(2) for k in range(nt))
assert R(0)==0 and R(nr)==600 and Z(0)==-600 and Z(nz)==600
assert all(0<=R(i) and R(i)<R(i+1) for i in range(nr))
assert all(Z(j)<Z(j+1) for j in range(nz))
assert all(0<kk(s) and mu(s)+sum(abs(q(s,a))/590 for a in range(4))<=0 for s in range(2))
@table(nr)
def mr(i:Nat)->Real:
    return (R(i+1)**2-R(i)**2)/2
@table(nr)
def hr(i:Nat)->Real:
    return R(i+1)-R(i)
@table(nz)
def hz(j:Nat)->Real:
    return Z(j+1)-Z(j)
def ar(a:Real, i:Nat)->Real:
    return (exp(-a*R(i)**2)-exp(-a*R(i+1)**2))/(2*a*mr(i))
def az(a:Real, c:Real, j:Nat)->Real:
    return sqrt(pi)/2/sqrt(a)*(erf(sqrt(a)*(Z(j+1)-c))-erf(sqrt(a)*(Z(j)-c)))/hz(j)
def az2(a:Real, c:Real, b:Real, d:Real, j:Nat)->Real:
    return exp(-(a*b/(a+b))*(c-d)**2)*az(a+b,(a*c+b*d)/(a+b),j)
@table(2,nr,nt)
def A1(s:Nat, i:Nat, k:Nat)->Real:
    return ar(ta(s,k),i)
@table(2,nz,nt)
def Z1(s:Nat, j:Nat, k:Nat)->Real:
    return az(ta(s,k),tz(s,k),j)
@table(2,nr,nt,nt)
def A2(s:Nat, i:Nat, k:Nat, l:Nat)->Real:
    return ar(ta(s,k)+ta(s,l),i) if l<=k else 0
@table(2,nz,nt,nt)
def Z2(s:Nat, j:Nat, k:Nat, l:Nat)->Real:
    return az2(ta(s,k),tz(s,k),ta(s,l),tz(s,l),j) if l<=k else 0
@table(2,nr+1,nt)
def AE(s:Nat, i:Nat, k:Nat)->Real:
    return exp(-ta(s,k)*R(i)**2)
@table(2,nz,nt)
def ZH(s:Nat, j:Nat, k:Nat)->Real:
    return exp(-ta(s,k)*max(0,max(Z(j)-tz(s,k),tz(s,k)-Z(j+1)))**2)
@table(2,nz,nt)
def ZL(s:Nat, j:Nat, k:Nat)->Real:
    return exp(-ta(s,k)*max(Z(j+1)-tz(s,k),tz(s,k)-Z(j))**2)
@table(2,nz,nr)
def V1(s:Nat, j:Nat, i:Nat)->Real:
    return sum(cf(s,j,i,k)*(A1(s,i,k)*Z1(s,j,k)) for k in range(nt))
def V2(s:Nat,j:Nat,i:Nat)->Real:
    @table(nt)
    def c(k:Nat)->Real:
        return cf(s,j,i,k)
    return sum(c(k)*(2*sum(c(l)*(A2(s,i,k,l)*Z2(s,j,k,l)) for l in range(k))+c(k)*(A2(s,i,k,k)*Z2(s,j,k,k))) for k in range(nt))
def VM(s:Nat, j:Nat, i:Nat)->Real:
    return sum(max(cf(s,j,i,k)*(AE(s,i+1,k)*ZL(s,j,k)),cf(s,j,i,k)*(AE(s,i,k)*ZH(s,j,k))) for k in range(nt))
@table(2,nz,nr)
def VS(s:Nat, j:Nat, i:Nat)->Real:
    return max(0,c0(s,j,i)+VM(s,j,i)+gam(s,j,i))
def kr(s:Nat, j:Nat, i:Nat)->Real:
    return kk(s)-VS(s,j,i)*(hr(i)**2/6)
def kz(s:Nat, j:Nat, i:Nat)->Real:
    return kk(s)-VS(s,j,i)*(hz(j)**2/8)
assert all(0<gam(s,j,i) and 0<kr(s,j,i) and 0<kz(s,j,i) for s in range(2) for j in range(nz) for i in range(nr))
def ms(j:Nat, i:Nat)->Real:
    return hz(j)*mr(i)
def fp(s:Nat, j:Nat, i:Nat)->Real:
    return ms(j,i)*kr(s,j,i)*(6*R(i+1)/(hr(i)**2*(2*R(i+1)+R(i))))
def fm(s:Nat, j:Nat, i:Nat)->Real:
    return ms(j,i)*kr(s,j,i)*(6*R(i)/(hr(i)**2*(2*R(i)+R(i+1))))
def fz(s:Nat, j:Nat, i:Nat)->Real:
    return ms(j,i)*kz(s,j,i)*(2/hz(j)**2)
def hm(a:Real, b:Real)->Real:
    return a*b/(a+b)
@table(2,nz,nr)
def lr(s:Nat, j:Nat, i:Nat)->Real:
    return 0 if i==0 else hm(fp(s,j,i-1),fm(s,j,i))
@table(2,nz,nr)
def lz(s:Nat, j:Nat, i:Nat)->Real:
    return 0 if j==0 else hm(fz(s,j-1,i),fz(s,j,i))
@table(2,nz,nr)
def pv(s:Nat, j:Nat, i:Nat)->Real:
    return ms(j,i)*(c0(s,j,i)+V1(s,j,i)+(V2(s,j,i)-V1(s,j,i)**2)/gam(s,j,i))
def an(s:Nat, j:Nat, i:Nat)->Real:
    return ms(j,i)*kk(s)/((R(i)**2+R(i+1)**2)/2)
def dg(s:Nat, m:Nat, j:Nat, i:Nat)->Real:
    return real(m)**2*an(s,j,i)-pv(s,j,i)
# Telescoping certificate
nd=nr+nk
@table(2,3,24,nd,nd)
def HB(s:Nat, m:Nat, r:Nat, b:Nat, a:Nat)->Real:
    return sum(QB(s,m,r,a,c)*B(b,c) for c in range(a+1))
@table(2,3,nz,nd,nd)
def H(s:Nat, m:Nat, j:Nat, b:Nat, a:Nat)->Real:
    return sum(Q(s,m,j,a,c)*B(b,c) for c in range(a+1))+sum(QC(s,m,j,r)*HB(s,m,r,b,a) for r in range(24))
@table(2,3,nz+1,nd,nd)
def P(s:Nat, m:Nat, j:Nat, a:Nat, b:Nat)->Real:
    return (real(1) if a==b and nr<=a else 0) if j==nz else sum(B(a,c)*H(s,m,j,b,c) for c in range(nd))
def wr(s:Nat, j:Nat, a:Nat)->Real:
    return lr(s,j,a) if a<nr else 0
def wz(s:Nat, j:Nat, a:Nat)->Real:
    return lz(s,j,a) if a<nr else 0
@table(2,3,nz,nk,nd+nd)
def pe(s:Nat, m:Nat, j:Nat, k:Nat, a:Nat)->Real:
    return (real(1) if a==nr+k else 0)-(real(1) if a==nd+(nr+k) else 0)-(W(s,m,k,j,a) if a<nr else 0)
def Mr(s:Nat, j:Nat, a:Nat, b:Nat)->Real:
    return (wr(s,j,a)+sum(wr(s,j,c) if c-1==a else 0 for c in range(nd+nd)) if a==b else 0)-(2*wr(s,j,a) if a-1==b else 0)
def Mz(s:Nat, j:Nat, a:Nat, b:Nat)->Real:
    return (wz(s,j,a)+sum(wz(s,j,c) if nd+c==a else 0 for c in range(nd+nd)) if a==b else 0)-(2*wz(s,j,a) if nd+a==b else 0)
def MM(s:Nat, m:Nat, j:Nat, a:Nat, b:Nat)->Real:
    return Mr(s,j,a,b)+Mz(s,j,a,b)+((dg(s,m,j,a) if a<nr else 0) if a==b else 0)+100000000000000000000*sum(pe(s,m,j,k,a)*pe(s,m,j,k,b) for k in range(nk))+(P(s,m,j+1,a,b) if a<nd and b<nd else 0)-(0 if a<nd or b<nd else P(s,m,j,a-nd,b-nd))
assert all(psd(nd+nd,lambda a,b:MM(s,m,j,a,b)) for s in range(2) for m in range(3) for j in range(nz))
assert all(W(s,2,k,j,i)==0 for s in range(2) for k in range(nk) for j in range(nz) for i in range(nr))
def wn(s:Nat, m:Nat)->Real:
    return sum(W(s,m,k,j,i)**2/ms(j,i) for k in range(nk) for j in range(nz) for i in range(nr))
def low(s:Nat)->Real:
    return 17*mu(s)-2*(wn(s,0)+2*wn(s,1))+cst(s)
assert show((E1+E2/2-low(0))/3.25)<13.76638 and 3.04213<show((low(1)-(E1+E2/2))/11)
```

The certificate's arrays, by value or by size: R: 106; Z: 424; zp = [-5.657, -1.921, 2.648, 0.43]; ea: 4 × 42; ec: 4 × 42; e0 = [0.001347557437939976, 0.0, 0.0, 0.0]; ed = [1.9264824446260725e-06, 0.0, 0.0, 0.0]; ob: 2 × 116; oc: 2 × 116; od: 2 × 116; og: 2 × 116; mask: 2 × 423 × 105 × 10; mu = [-1.5825480779586203, -0.068]; gam: 2 × 423 × 105; W: 2 × 3 × 9 × 423 × 105; Q: 2 × 3 × 423 × 114 × 114; QB: 2 × 3 × 24 × 114 × 114; QC: 2 × 3 × 423 × 24; B: 114 × 114; nrd = 105; nzd = 423; ned = 42; nmd = 116; nbd = 87; npd = 1200000; nkd = 9; ngd = 10; ba: 87; bc: 87 × 3; bo: 9 × 87.

The calls to `show` printed:

```text
[13.76637447016548840703330 +/- 1.47e-13]
[3.042142963990068097962853 +/- 4.33e-14]
```

## Proof

Comments that start with `-->` or `/->` are Lean's own output: what is new in the first goal and its hypotheses before the next tactic, apart from very long entries. In them, … is a subterm that hasn't changed since that goal or hypothesis was last shown.

```lean
open MeasureTheory Real Numerics Finset Function
set_option autoImplicit false
set_option maxHeartbeats 800000
noncomputable section
section
variable {Ω : Type*} [MeasureSpace Ω] {f g : Ω → ℝ} {a b : ℝ}
def HI (f : Ω → ℝ) (a : ℝ) : Prop := Integrable f ∧ ∫ x, f x = a
lemma HI.of (h : Integrable f) : HI f (∫ x, f x) := ⟨h,rfl⟩
lemma HI.add (h : HI f a) (k : HI g b) : HI (fun x => f x+g x) (a+b) := ⟨h.1.add k.1, by rw [integral_add h.1 k.1,h.2,k.2]⟩
lemma HI.sub (h : HI f a) (k : HI g b) : HI (fun x => f x-g x) (a-b) := ⟨h.1.sub k.1, by rw [integral_sub h.1 k.1,h.2,k.2]⟩
lemma HI.mul (h : HI f a) (c : ℝ) : HI (fun x => c*f x) (c*a) := ⟨h.1.const_mul c, by rw [integral_const_mul,h.2]⟩
lemma HI.cg (h : HI f a) (k : ∀ x, g x=f x) (l : b=a) : HI g b := by rwa [funext k,l]
lemma HI.sum {ι : Type*} (s : Finset ι) {f : ι → Ω → ℝ} {a : ι → ℝ} (h : ∀ i∈s, HI (f i) (a i)) : HI (fun x => ∑ i∈s, f i x) (∑ i∈s, a i) := …  -- left out, as it's much like another proof
lemma HI.su {ι : Type*} [Fintype ι] {f : ι → Ω → ℝ} {a : ι → ℝ} (h : ∀ i, HI (f i) (a i)) : HI (fun x => ∑ i, f i x) (∑ i, a i) := HI.sum _ fun i _ => h i
lemma HI.le (h : HI f a) (k : HI g b) (l : ∀ x, f x≤ g x) : a≤ b := by rw [←h.2,←k.2]; exact integral_mono h.1 k.1 l
lemma HI.nn (h : HI f a) (l : ∀ x, 0≤ f x) : 0≤ a := h.2 ▸ integral_nonneg l
lemma HI.cp {Y : Type*} [MeasureSpace Y] {e : Y → Ω} (h : HI f a) (m : MeasurePreserving e) : HI (fun y => f (e y)) a :=
  ⟨m.integrable_comp_of_integrable h.1, by rw [←integral_map m.measurable.aemeasurable (by rw [m.map_eq]; exact h.1.1),m.map_eq,h.2]⟩
lemma HI.pr {Y : Type*} [MeasureSpace Y] [SigmaFinite (volume : Measure Y)] [SigmaFinite (volume : Measure Ω)] {g : Y → ℝ} (h : HI f a) (k : HI g b) : HI (fun p : Ω×Y => f p.1*g p.2) (a*b) :=
  ⟨h.1.mul_prod k.1, by rw [←h.2,←k.2]; /-> ⊢ ∫ (x : Ω × Y), (fun p => f p.1 * g p.2) x = (∫ (x : Ω), f x) * ∫ (x : Y), g x -/ exact integral_prod_mul f g⟩
end
def Ga (a : ℝ) (c x : Space) : ℝ := exp (-a*‖x-c‖^2)
@[fun_prop] lemma Ga_s (a c) {n : WithTop ℕ∞} : ContDiff ℝ n (Ga a c) := (contDiff_const.mul ((contDiff_id.sub contDiff_const).norm_sq ℝ)).exp
@[fun_prop] lemma Ga_c (a c) : Continuous (Ga a c) := (Ga_s a c (n:=0)).continuous
@[fun_prop] lemma Ga_d (a c) : Differentiable ℝ (Ga a c) := (Ga_s a c (n:=1)).differentiable (by simp)
lemma Ga_p (a c x) : 0< Ga a c x := exp_pos _
lemma nsq (x : Space) : ‖x‖^2=x 0^2+x 1^2+x 2^2 := by simp [EuclideanSpace.norm_sq_eq,Fin.sum_univ_three]
lemma Ga_i {a} (h : 0< a) (c) : HI (Ga a c) (vol a) := by
  have : ∫ x, Ga a c x=vol a := by
    unfold Ga vol
    rw [integral_sub_right_eq_self (fun x : Space => exp (-a*‖x‖^2)),GaussianFourier.integral_rexp_neg_mul_sq_norm h,sqrt_eq_rpow,←rpow_natCast,←rpow_mul (by positivity)]
    norm_num
  exact ⟨.of_integral_ne_zero (by rw [this,vol]; positivity),this⟩
def ctr (a b : ℝ) (c d : Space) : Space := (a+b)⁻¹ • (a•c+b•d)
lemma ctr_a (a b c d k) : ctr a b c d k=(a*c k+b*d k)/(a+b) := by simp [ctr]; ring
lemma Ga_m {a b} (h : 0< a) (k : 0< b) (c d x) : Ga a c x*Ga b d x=exp (-(a*b/(a+b))*‖c-d‖^2)*Ga (a+b) (ctr a b c d) x := by
  simp only [Ga,←exp_add,nsq,PiLp.sub_apply,ctr_a]; congr 1; field_simp; ring
lemma Ga_o {a b} (h : 0< a) (k : 0< b) (c d) : HI (fun x => Ga a c x*Ga b d x) (ov a b (‖c-d‖^2)) :=
  ((Ga_i (add_pos h k) _).mul _).cg (Ga_m h k c d) rfl
lemma subst1 {p} (h : 0< p) (d) : IntegrableOn (fun t => ov p (t^2) d) (Set.Ioi 0) ∧ ∫ t in Set.Ioi 0, ov p (t^2) d=vol p*(√p*boys 0 (p*d)) := …  -- left out, as it's proved elsewhere
lemma coul {Ω : Type} [MeasureSpace Ω] [SigmaFinite (volume : Measure Ω)] {f r : Ω → ℝ} {p d C : ℝ} (hp : 0< p) (mf : Measurable f) (m : Measurable r) (f0 : ∀ x, 0≤ f x) (r0 : ∀ x, 0≤ r x)
    (h : ∀ t>0, HI (fun x => f x*exp (-t*r x^2)) (C*ov p t d)) : HI (fun x => f x*(1/r x)) (C*vol p*cou p d) := by
  have I : Integrable (uncurry fun t x => f x*exp (-t^2*r x^2)) ((volume.restrict (Set.Ioi (0:ℝ))).prod volume) := by
    refine (integrable_prod_iff (Measurable.aestronglyMeasurable (by unfold uncurry; fun_prop))).2 ⟨?_,((subst1 hp d).1.const_mul C).congr ?_⟩ <;> filter_upwards [ae_restrict_mem measurableSet_Ioi] with t ht
    --> t : ℝ;  ht : t ∈ Set.Ioi 0
    --> ⊢ Integrable (fun y => uncurry (fun t x => f x * rexp (-t ^ 2 * r x ^ 2)) (t, y)) volume
    · exact (h _ (pow_pos ht 2)).1
    --> t : ℝ;  ht : t ∈ Set.Ioi 0
    --> ⊢ C * ov p (t ^ 2) d = ∫ (y : Ω), ‖uncurry (fun t x => f x * rexp (-t ^ 2 * r x ^ 2)) (t, y)‖
    · rw [←(h _ (pow_pos ht 2)).2]; /-> ⊢ ∫ (x : Ω), (fun x => f x * rexp (-t ^ 2 * r x ^ 2)) x = … -/ simp [abs_of_nonneg (f0 _)]
  have J := (HI.of I.integral_prod_right).mul (2/√π)
  --> J : HI (fun x => 2 / √π * ∫ (x_1 : ℝ) in Set.Ioi 0, uncurry (fun t x => f x * rexp (-t ^ 2 * r x ^ 2)) (x_1, x)) (2 / √π * ∫ (x : Ω), ∫ (x_1 : ℝ) in Set.Ioi 0, uncurry (fun t x => f x * rexp (-t ^ 2 * r x ^ 2)) (x_1, x))
  refine J.cg (fun x => ?_) ?_ <;> simp only [uncurry]
  --> x : Ω  ⊢ f x * (1 / r x) = 2 / √π * ∫ (x_1 : ℝ) in Set.Ioi 0, f x * rexp (-x_1 ^ 2 * r x ^ 2)
  · simp_rw [show ∀ t : ℝ, -t^2*r x^2= -r x^2*t^2 by intro; /-> ⊢ -t✝ ^ 2 * r x ^ 2 = -r x ^ 2 * t✝ ^ 2 -/ ring]
    --> ⊢ f x * (1 / r x) = 2 / √π * ∫ (x_1 : ℝ) in Set.Ioi 0, f x * rexp (-r x ^ 2 * x_1 ^ 2)
    rw [integral_const_mul,integral_gaussian_Ioi,sqrt_div pi_pos.le,sqrt_sq (r0 x)]; /-> ⊢ f x * (1 / r x) = 2 / √π * (f x * (√π / r x / 2)) -/ field_simp
  --> ⊢ C * vol p * cou p d = 2 / √π * ∫ (x : Ω), ∫ (x_1 : ℝ) in Set.Ioi 0, f x * rexp (-x_1 ^ 2 * r x ^ 2)
  · rw [←integral_integral_swap I,setIntegral_congr_fun measurableSet_Ioi (fun t ht => (h _ (pow_pos ht 2)).2),integral_const_mul,(subst1 hp d).2,cou]; /-> ⊢ C * vol p * (2 / √π * (√p * boys 0 (p * d))) = 2 / √π * (C * (vol p * (√p * boys 0 (p * d)))) -/ ring
lemma Ga_v {p} (h : 0< p) (c d) : HI (fun x => Ga p c x*(1/‖x-d‖)) (vol p*cou p (‖c-d‖^2)) := by
  simpa using coul (f:=Ga p c) (r:=fun x => ‖x-d‖) (C:=1) h (by fun_prop) (by fun_prop) (fun _ => (Ga_p ..).le) (by simp) (fun t ht => (Ga_o h ht c d).cg (fun _ => rfl) (one_mul _))
lemma Ga_e {p q} (h : 0< p) (k : 0< q) (c d) : HI (fun x : Space×Space => Ga p c x.1*Ga q d x.2*(1/‖x.1-x.2‖)) (vol p*vol q*cou (p*q/(p+q)) (‖c-d‖^2)) := …  -- left out, as it's proved elsewhere
def pd (f : Space → ℝ) (k : Fin 3) (x : Space) : ℝ := fderiv ℝ f x (EuclideanSpace.single k 1)
lemma pd_G (a c k x) : pd (Ga a c) k x= -2*a*((x k-c k)*Ga a c x) := by
  have : HasFDerivAt (Ga a c) _ x := (((hasFDerivAt_id (𝕜:=ℝ) x).sub_const c).norm_sq.const_mul (-a)).exp
  --> this : HasFDerivAt (Ga a c) (rexp (-a * ‖id x - c‖ ^ 2) • -a • 2 • (innerSL ℝ) (id x - c) ∘SL ContinuousLinearMap.id ℝ Space) x
  rw [pd,this.fderiv]; simp [Ga,EuclideanSpace.inner_single_right]; /-> ⊢ rexp (-(a * ‖x - c‖ ^ 2)) * (a * (2 * (x.ofLp k - c.ofLp k))) = 2 * a * ((x.ofLp k - c.ofLp k) * rexp (-(a * ‖x - c‖ ^ 2))) -/ ring
lemma pd_m {f g} (h : Differentiable ℝ f) (l : Differentiable ℝ g) (k x) : pd (fun x => f x*g x) k x=f x*pd g k x+g x*pd f k x := by
  simp [pd,fderiv_fun_mul (h x) (l x)]
lemma pd_x (c : ℝ) (k x) : pd (fun x => x k-c) k x=1 := by
  have : HasFDerivAt (fun x : Space => x k-c) _ x := (EuclideanSpace.proj (𝕜:=ℝ) k).hasFDerivAt.sub_const c
  --> this : HasFDerivAt (fun x => x.ofLp k - c) (EuclideanSpace.proj k) x
  rw [pd,this.fderiv]; /-> ⊢ (EuclideanSpace.proj k) (EuclideanSpace.single k 1) = 1 -/ simp
lemma pd_0 {f g : Space → ℝ} {k} (d : Differentiable ℝ f) (i : Integrable f) (j : Integrable g) (e : ∀ x, pd f k x=g x) : HI g 0 := by
  unfold pd at e
  --> e : ∀ (x : Space), (fderiv ℝ f x) (EuclideanSpace.single k 1) = g x
  have := integral_mul_fderiv_eq_neg_fderiv_mul_of_integrable (μ:=volume) (f:=fun _ => (1:ℝ)) (g:=f) (v:=EuclideanSpace.single k 1) (by simp) (by simpa [e]) (by simpa) (by simp) (fun x _ => d x)
  --> this : ∫ (x : Space), 1 * (fderiv ℝ f x) (EuclideanSpace.single k 1) = -∫ (x : Space), (fderiv ℝ (fun x => 1) x) (EuclideanSpace.single k 1) * f x
  exact ⟨j,by simpa [e] using this⟩
lemma Ga_mom {p} (h : 0< p) (c : Space) (k) : HI (fun x : Space => (x k-c k)*Ga p c x) 0 ∧ HI (fun x : Space => (x k-c k)^2*Ga p c x) (vol p/(2*p)) := by
  have i0 := Ga_i h c
  --> i0 : HI (Ga p c) (vol p)
  have i2 : Integrable fun x : Space => (x k-c k)^2*Ga p c x := by
    refine ((Ga_i (half_pos h) c).mul (2/p)).1.mono' (by fun_prop) (.of_forall fun x => ?_)
    --> x : Space  ⊢ ‖(x.ofLp k - c.ofLp k) ^ 2 * Ga p c x‖ ≤ 2 / p * Ga (p / 2) c x
    have a : (x k-c k)^2≤‖x-c‖^2 := by simpa using pow_le_pow_left₀ (norm_nonneg _) (PiLp.norm_apply_le (x-c) k) 2
    have b : (x k-c k)^2≤2/p*exp (p/2*‖x-c‖^2) := by
      rw [div_mul_eq_mul_div,le_div_iff₀ h]; /-> ⊢ (x.ofLp k - c.ofLp k) ^ 2 * p ≤ 2 * rexp (p / 2 * ‖x - c‖ ^ 2) -/ nlinarith [add_one_le_exp (p/2*‖x-c‖^2)]
    rw [norm_of_nonneg (by unfold Ga; /-> ⊢ 0 ≤ (x.ofLp k - c.ofLp k) ^ 2 * rexp (-p * ‖x - c‖ ^ 2) -/ positivity)]
    --> ⊢ (x.ofLp k - c.ofLp k) ^ 2 * Ga p c x ≤ 2 / p * Ga (p / 2) c x
    refine (mul_le_mul_of_nonneg_right b (Ga_p ..).le).trans_eq ?_
    --> ⊢ 2 / p * rexp (p / 2 * ‖x - c‖ ^ 2) * Ga p c x = 2 / p * Ga (p / 2) c x
    rw [mul_assoc,Ga,Ga,←exp_add]; congr 2; /-> ⊢ p / 2 * ‖x - c‖ ^ 2 + -p * ‖x - c‖ ^ 2 = -(p / 2) * ‖x - c‖ ^ 2 -/ ring
  have i1 : Integrable fun x : Space => (x k-c k)*Ga p c x := by
    refine (i0.add (.of i2)).1.mono' (by fun_prop) (.of_forall fun x => ?_)
    --> x : Space  ⊢ ‖(x.ofLp k - c.ofLp k) * Ga p c x‖ ≤ Ga p c x + (x.ofLp k - c.ofLp k) ^ 2 * Ga p c x
    rw [norm_mul,norm_of_nonneg (Ga_p ..).le,←one_add_mul,norm_eq_abs]
    --> ⊢ |x.ofLp k - c.ofLp k| * Ga p c x ≤ (1 + (x.ofLp k - c.ofLp k) ^ 2) * Ga p c x
    exact mul_le_mul_of_nonneg_right (by nlinarith [sq_abs (x k-c k),sq_nonneg (|x k-c k|-1)]) (Ga_p ..).le
  have a := pd_0 (Ga_d p c) i0.1 (i1.const_mul (-2*p)) (pd_G p c k)
  --> a : HI (fun x => -2 * p * ((x.ofLp k - c.ofLp k) * Ga p c x)) 0
  have b := pd_0 (k:=k) (by fun_prop) i1 (i0.sub ((HI.of i2).mul (2*p))).1 (fun x => by rw [pd_m (by fun_prop) (by fun_prop),pd_G,pd_x]; /-> x : Space  ⊢ (x.ofLp k - c.ofLp k) * (-2 * p * ((x.ofLp k - c.ofLp k) * Ga p c x)) + Ga p c x * 1 = Ga p c x - 2 * p * ((x.ofLp k - c.ofLp k) ^ 2 * Ga p c x) -/ ring)
  --> b : HI (fun x => Ga p c x - 2 * p * ((x.ofLp k - c.ofLp k) ^ 2 * Ga p c x)) 0
  exact ⟨(a.mul (-1/(2*p))).cg (fun x => by field_simp) (by simp),((i0.sub b).mul (1/(2*p))).cg (fun x => by field_simp; ring) (by ring)⟩
lemma Ga_t {a b} (h : 0< a) (l : 0< b) (c d) : HI (fun x => ∑ k, pd (Ga a c) k x*pd (Ga b d) k x/2) (ov a b (‖c-d‖^2)*(a*b/(a+b))*(3-2*(a*b/(a+b))*‖c-d‖^2)) := by
  have p := add_pos h l
  --> p : 0 < a + b
  let P := ctr a b c d
  refine (HI.su fun k => ((((Ga_mom p P k).2.add ((Ga_mom p P k).1.mul (2*P k-c k-d k))).add ((Ga_i p P).mul ((P k-c k)*(P k-d k)))).mul (2*a*b*exp (-(a*b/(a+b))*‖c-d‖^2)))).cg (fun x => sum_congr rfl fun k _ => ?_) ?_
  --> x : Space;  k : Fin 3;  x✝ : k ∈ univ
  --> ⊢ … = 2 * a * b * rexp (-(a * b / (a + b)) * ‖c - d‖ ^ 2) * ((x.ofLp k - P.ofLp k) ^ 2 * Ga (a + b) P x + (2 * P.ofLp k - c.ofLp k - d.ofLp k) * ((x.ofLp k - P.ofLp k) * Ga (a + b) P x) + (P.ofLp k - c.ofLp k) * (P.ofLp k - d.ofLp k) * Ga (a + b) P x)
  · simp only [pd_G,P]; /-> ⊢ -2 * a * ((x.ofLp k - c.ofLp k) * Ga a c x) * (-2 * b * ((x.ofLp k - d.ofLp k) * Ga b d x)) / 2 = … * ((x.ofLp k - (ctr a b c d).ofLp k) ^ 2 * Ga (a + b) (ctr a b c d) x + (2 * (ctr a b c d).ofLp k - c.ofLp k - d.ofLp k) * ((x.ofLp k - (ctr a b c d).ofLp k) * Ga (a + b) (ctr a b c d) x) + ((ctr a b c d).ofLp k - c.ofLp k) * ((ctr a b c d).ofLp k - d.ofLp k) * Ga (a + b) (ctr a b c d) x) -/ linear_combination 2*a*b*(x k-c k)*(x k-d k)*Ga_m h l c d x
  --> ⊢ … * … = ∑ i, 2 * a * b * rexp (-(a * b / (a + b)) * ‖c - d‖ ^ 2) * (vol (a + b) / (2 * (a + b)) + (2 * P.ofLp i - c.ofLp i - d.ofLp i) * 0 + (P.ofLp i - c.ofLp i) * (P.ofLp i - d.ofLp i) * vol (a + b))
  · unfold ov; generalize exp _=e
    --> e : ℝ  ⊢ e * vol (a + b) * (a * b / (a + b)) * … = ∑ i, 2 * a * b * e * …
    simp only [Fin.sum_univ_three,P,ctr_a,nsq,PiLp.sub_apply]; field_simp; ring
def ax (z : ℝ) : Space := !₂[0,0,z]
lemma nax (x : Space) (z) : ‖x-ax z‖^2=x 0^2+x 1^2+(x 2-z)^2 := by simp [nsq,ax]
def ee {N} (x : Fin N → Space) : ℝ := 1/2*∑ i, ∑ j, 1/‖x i-x j‖
def vn (q : ℕ → ℝ) (x : Space) : ℝ := ∑ a∈range 4, q a*(1/‖x-ax (zz a)‖)
lemma prod0 {N} {f : Fin N → Space → ℝ} {a : Fin N → ℝ} (h : ∀ k, HI (f k) (a k)) : HI (fun x : Fin N → Space => ∏ k, f k (x k)) (∏ k, a k) :=
  ⟨Integrable.fintype_prod fun k => (h k).1,by rw [integral_fintype_prod_volume_eq_prod]; simp [(h _).2]⟩
lemma prod1 {N} {f : Fin N → Space → ℝ} {a : Fin N → ℝ} (h : ∀ k, HI (f k) (a k)) (i) {g : Space → ℝ} {v} (l : HI g v) : HI (fun x : Fin N → Space => g (x i)*∏ k∈univ.erase i, f k (x k)) (v*∏ k∈univ.erase i, a k) := by
  refine (prod0 (f:=fun k y => if k=i then g y else f k y) (a:=fun k => if k=i then v else a k) fun k => by split_ifs; exacts [l,h k]).cg (fun x => ?_) ?_ <;> simp [prod_ite,filter_eq',filter_ne']
lemma prod2 {n} {f : Fin (n+2) → Space → ℝ} {a : Fin (n+2) → ℝ} (h : ∀ k, HI (f k) (a k)) {i j} (ij : j≠i) {v} (l : HI (fun x : Space×Space => f i x.1*f j x.2*(1/‖x.1-x.2‖)) v) :
    HI (fun x : Fin (n+2) → Space => (∏ k, f k (x k))*(1/‖x i-x j‖)) (v*∏ k, if k=i ∨ k=j then 1 else a k) := by
  obtain ⟨j,rfl⟩ := Fin.exists_succAbove_eq ij
  --> j : Fin (n + 1);  ij : i.succAbove j ≠ i
  --> l : HI (fun x => f i x.1 * f (i.succAbove j) x.2 * (1 / ‖x.1 - x.2‖)) v
  --> ⊢ HI (fun x => (∏ k, f k (x k)) * (1 / ‖x i - x (i.succAbove j)‖)) (v * ∏ k, if k = i ∨ k = i.succAbove j then 1 else a k)
  have m := ((volume_preserving_prodAssoc (α₁:=Space) (β₁:=Space) (γ₁:=Fin n → Space)).symm.comp ((MeasurePreserving.id volume).prod (volume_preserving_piFinSuccAbove (fun _ => Space) j))).comp (volume_preserving_piFinSuccAbove (fun _ => Space) i)
  --> m : MeasurePreserving ((⇑MeasurableEquiv.prodAssoc.symm ∘ Prod.map id ⇑(MeasurableEquiv.piFinSuccAbove (fun x => Space) j)) ∘ ⇑(MeasurableEquiv.piFinSuccAbove (fun x => Space) i)) volume volume
  refine ((l.pr (prod0 fun k => h (i.succAbove (j.succAbove k)))).cp m).cg (fun x => ?_) ?_ <;> rw [Fin.prod_univ_succAbove _ i,Fin.prod_univ_succAbove _ j]
  --> x : Fin (n + 1 + 1) → Space  ⊢ (long)
  · change _=f i (x i)*f _ (x (i.succAbove j))*(1/‖x i-x (i.succAbove j)‖)*∏ k, f (i.succAbove (j.succAbove k)) (x (i.succAbove (j.succAbove k))); /-> ⊢ f i (x i) * (f (i.succAbove j) (x (i.succAbove j)) * ∏ i_1, f (i.succAbove (j.succAbove i_1)) (x (i.succAbove (j.succAbove i_1)))) * (1 / ‖x i - x (i.succAbove j)‖) = f i (x i) * f (i.succAbove j) (x (i.succAbove j)) * (1 / ‖x i - x (i.succAbove j)‖) * ∏ k, f (i.succAbove (j.succAbove k)) (x (i.succAbove (j.succAbove k))) -/ ring
  --> ⊢ v * ((if i = i ∨ i = i.succAbove j then 1 else a i) * ((if i.succAbove j = i ∨ i.succAbove j = i.succAbove j then 1 else a (i.succAbove j)) * ∏ i_1, if i.succAbove (j.succAbove i_1) = i ∨ i.succAbove (j.succAbove i_1) = i.succAbove j then 1 else a (i.succAbove (j.succAbove i_1)))) = v * ∏ k, a (i.succAbove (j.succAbove k))
  · simp
def en {N} (V ψ : (Fin N → Space) → ℝ) (x) := kinetic (fun _ => 1) ψ x+V x*ψ x^2
lemma cou2_e (p d) : cou2 p d=cou p d := by
  unfold cou2; split_ifs with h; /-> h : p * d < 1e-20  ⊢ cou p d = cou p d -/ rfl
  --> h : ¬p * d < 1e-20  ⊢ √p * erf √(p * d) / √(p * d) = cou p d
  have z : 0 < p*d := lt_of_lt_of_le (by norm_num) (not_lt.1 h)
  have e := intervalIntegral.integral_comp_mul_left (a:=0) (b:=1) (fun t => exp (-t^2)) (sqrt_pos.2 z).ne'
  --> e : ∫ (x : ℝ) in 0..1, rexp (-(√(p * d) * x) ^ 2) = (√(p * d))⁻¹ • ∫ (x : ℝ) in √(p * d) * 0..√(p * d) * 1, rexp (-x ^ 2)
  simp only [mul_pow,sq_sqrt z.le,mul_zero,mul_one,smul_eq_mul] at e
  --> e : ∫ (x : ℝ) in 0..1, rexp (-(p * d * x ^ 2)) = (√(p * d))⁻¹ * ∫ (x : ℝ) in 0..√(p * d), rexp (-x ^ 2)
  simp only [cou,boys,pow_zero,mul_zero,one_mul,neg_mul,e,Numerics.erf]; ring

section
variable {N : ℕ}
def SG (N : ℕ) : Subgroup (Equiv.Perm (Fin N)) where
  carrier := {σ | ∀ i, (σ i).val<9 ↔ i.val<9}
  one_mem' := fun _ => Iff.rfl
  mul_mem' := fun a b i => (a _).trans (b i)
  inv_mem' := fun {σ} a i => by simpa using (a (σ⁻¹ i)).symm
instance : Fintype (SG N) := Fintype.ofFinite _
def sn (σ : SG N) : ℝ := ((Equiv.Perm.sign σ.1 : ℤ) : ℝ)
lemma sn2 (σ : SG N) : sn σ*sn σ=1 := by unfold sn; /-> ⊢ ↑↑(Equiv.Perm.sign ↑σ) * ↑↑(Equiv.Perm.sign ↑σ) = 1 -/ rcases Int.units_eq_one_or (Equiv.Perm.sign σ.1) with h|h <;> simp [h]
def sw (i j : Fin N) (h : i.val<9 ↔ j.val<9) : SG N := ⟨Equiv.swap i j,fun k => by grind⟩
lemma sw_a (σ : SG N) (i j h k) : (σ*sw i j h).1 k=σ.1 (Equiv.swap i j k) := rfl
lemma sn_sw (σ : SG N) {i j} (h) (n : i≠j) : sn (σ*sw i j h)= -sn σ := by simp [sn,sw,n]
def Sl (u : Fin N → Space → ℝ) (x : Fin N → Space) : ℝ := ∑ σ : SG N, sn σ*∏ k, u (σ.1 k) (x k)
lemma Sl_p (u : Fin N → Space → ℝ) : Pauli 9 (Sl u) := by
  intro i j n h x
  --> i j : Fin N;  n : i ≠ j;  h : ↑i < 9 ↔ ↑j < 9;  x : Fin N → Space
  --> ⊢ Sl u (x ∘ ⇑(Equiv.swap i j)) = -Sl u x
  unfold Sl
  --> ⊢ ∑ σ, sn σ * ∏ k, u (↑σ k) ((x ∘ ⇑(Equiv.swap i j)) k) = -∑ σ, sn σ * ∏ k, u (↑σ k) (x k)
  rw [←Equiv.sum_comp (Equiv.mulRight (sw i j h)),←sum_neg_distrib]
  --> ⊢ ∑ i_1, sn ((Equiv.mulRight (sw i j h)) i_1) * ∏ k, u (↑((Equiv.mulRight (sw i j h)) i_1) k) ((x ∘ ⇑(Equiv.swap i j)) k) = ∑ x_1, -(sn x_1 * ∏ k, u (↑x_1 k) (x k))
  refine sum_congr rfl fun σ _ => ?_
  --> σ : ↥(SG N);  x✝ : σ ∈ univ
  --> ⊢ sn ((Equiv.mulRight (sw i j h)) σ) * ∏ k, u (↑((Equiv.mulRight (sw i j h)) σ) k) ((x ∘ ⇑(Equiv.swap i j)) k) = -(sn σ * ∏ k, u (↑σ k) (x k))
  rw [←Equiv.prod_comp (Equiv.swap i j) (fun k => u (σ.1 k) (x k)),←neg_mul,←sn_sw σ h n]; /-> ⊢ … = sn (σ * sw i j h) * ∏ i_1, u (↑σ ((Equiv.swap i j) i_1)) (x ((Equiv.swap i j) i_1)) -/ rfl
variable {u : Fin N → Space → ℝ}
def ON (u : Fin N → Space → ℝ) := ∀ p q : Fin N, (p.val<9 ↔ q.val<9) → HI (fun x => u p x*u q x) (if p=q then 1 else 0)
lemma ON.s (o : ON u) (σ τ : SG N) (k) : HI (fun x => u (σ.1 k) x*u (τ.1 k) x) (if σ.1 k=τ.1 k then 1 else 0) := o _ _ ((σ.2 k).trans (τ.2 k).symm)
def rs (u : Fin N → Space → ℝ) (i) (σ : SG N) (x : Fin N → Space) := sn σ*∏ k∈univ.erase i, u (σ.1 k) (x k)
lemma Sl_e (i x) : Sl u x=∑ σ : SG N, u (σ.1 i) (x i)*rs u i σ x := sum_congr rfl fun σ _ => by rw [←mul_prod_erase _ _ (mem_univ i),rs]; /-> ⊢ sn σ * (u (↑σ i) (x i) * ∏ x_1 ∈ univ.erase i, u (↑σ x_1) (x x_1)) = u (↑σ i) (x i) * (sn σ * ∏ k ∈ univ.erase i, u (↑σ k) (x k)) -/ ring
lemma Sl_d (d : ∀ p, Differentiable ℝ (u p)) (i k x) : fderiv ℝ (Sl u) x (Pi.single i (EuclideanSpace.single k 1))=∑ σ : SG N, pd (u (σ.1 i)) k (x i)*rs u i σ x := by
  have : HasFDerivAt (Sl u) _ x := HasFDerivAt.fun_sum fun (σ : SG N) _ => (HasFDerivAt.finset_prod (u:=univ) fun k _ => (d (σ.1 k) (x k)).hasFDerivAt.comp x (hasFDerivAt_apply (𝕜:=ℝ) k x)).const_mul (sn σ)
  --> this : HasFDerivAt (Sl u) (∑ i, sn i • ∑ i_1, (∏ j ∈ univ.erase i_1, u (↑i j) (x j)) • fderiv ℝ (u (↑i i_1)) (x i_1) ∘SL ContinuousLinearMap.proj i_1) x
  rw [this.fderiv,ContinuousLinearMap.sum_apply]
  --> ⊢ ∑ i_1, (sn i_1 • ∑ i, (∏ j ∈ univ.erase i, u (↑i_1 j) (x j)) • fderiv ℝ (u (↑i_1 i)) (x i) ∘SL ContinuousLinearMap.proj i) … = …
  refine sum_congr rfl fun σ _ => ?_
  --> σ : ↥(SG N);  x✝ : σ ∈ univ
  --> ⊢ (sn σ • ∑ i, (∏ j ∈ univ.erase i, u (↑σ j) (x j)) • fderiv ℝ (u (↑σ i)) (x i) ∘SL ContinuousLinearMap.proj i) … = pd (u (↑σ i)) k (x i) * rs u i σ x
  rw [ContinuousLinearMap.smul_apply,ContinuousLinearMap.sum_apply,sum_eq_single i (by intro b _ h; simp [h]) (by simp)]
  --> ⊢ sn σ • (… • …) … = pd (u (↑σ i)) k (x i) * rs u i σ x
  simp [pd,rs]; /-> ⊢ sn σ * (… * (fderiv ℝ (u (↑σ i)) (x i)) (EuclideanSpace.single k 1)) = (fderiv ℝ (u (↑σ i)) (x i)) (EuclideanSpace.single k 1) * (sn σ * ∏ j ∈ univ.erase i, u (↑σ j) (x j)) -/ ring
lemma Sl_1 (o : ON u) (i) {g : Fin N → Fin N → Space → ℝ} {v : Fin N → Fin N → ℝ} (h : ∀ p q, HI (g p q) (v p q)) :
    HI (fun x : Fin N → Space => ∑ σ : SG N, ∑ τ : SG N, g (σ.1 i) (τ.1 i) (x i)*(rs u i σ x*rs u i τ x)) (∑ σ : SG N, v (σ.1 i) (σ.1 i)) := by
  refine HI.su fun σ => (HI.su fun τ => (prod1 (o.s σ τ) i (h (σ.1 i) (τ.1 i))).mul (sn σ*sn τ)).cg (fun x => sum_congr rfl fun τ _ => by simp only [rs,prod_mul_distrib]; ring) ?_
  --> σ : ↥(SG N)
  --> ⊢ v (↑σ i) (↑σ i) = ∑ i_1, sn σ * sn i_1 * (v (↑σ i) (↑i_1 i) * ∏ k ∈ univ.erase i, if ↑σ k = ↑i_1 k then 1 else 0)
  rw [sum_eq_single σ _ (by simp)]; /-> ⊢ v (↑σ i) (↑σ i) = sn σ * sn σ * (v (↑σ i) (↑σ i) * ∏ k ∈ univ.erase i, if ↑σ k = ↑σ k then 1 else 0) -/ simp [sn2]
  --> ⊢ ∀ b ∈ univ, b ≠ σ → sn σ * sn b * (v (↑σ i) (↑b i) * ∏ k ∈ univ.erase i, if ↑σ k = ↑b k then 1 else 0) = 0
  intro τ _ n
  --> τ : ↥(SG N);  a✝ : τ ∈ univ;  n : τ ≠ σ
  --> ⊢ sn σ * sn τ * (v (↑σ i) (↑τ i) * ∏ k ∈ univ.erase i, if ↑σ k = ↑τ k then 1 else 0) = 0
  rw [prod_boole,if_neg]; /-> ⊢ sn σ * sn τ * (v (↑σ i) (↑τ i) * 0) = 0 -/ simp
  --> ⊢ ¬∀ i_1 ∈ univ.erase i, ↑σ i_1 = ↑τ i_1
  intro e; apply n; ext1; ext1 k
  --> e : ∀ i_1 ∈ univ.erase i, ↑σ i_1 = ↑τ i_1;  k : Fin N  ⊢ ↑τ k = ↑σ k
  simp only [mem_erase,mem_univ,and_true] at e
  --> e : ∀ (i_1 : Fin N), i_1 ≠ i → ↑σ i_1 = ↑τ i_1
  obtain ⟨l,hl⟩ := σ.1.surjective (τ.1 i)
  --> l : Fin N;  hl : ↑σ l = ↑τ i
  have := @Equiv.injective _ _ τ.1 l i
  --> this : ↑τ l = ↑τ i → l = i
  grind
lemma Sl_2 {n} {u : Fin (n+2) → Space → ℝ} (o : ON u) {J : Fin (n+2) → Fin (n+2) → Fin (n+2) → Fin (n+2) → ℝ}
    (h : ∀ p q r s, HI (fun x : Space×Space => (u p x.1*u q x.1)*(u r x.2*u s x.2)*(1/‖x.1-x.2‖)) (J p q r s)) (i j) :
    HI (fun x => Sl u x^2*(1/‖x i-x j‖)) (∑ σ : SG (n+2), (J (σ.1 i) (σ.1 i) (σ.1 j) (σ.1 j)-if ((σ.1 i).val<9 ↔ (σ.1 j).val<9) then J (σ.1 i) (σ.1 j) (σ.1 j) (σ.1 i) else 0)) := by
  by_cases ij : j=i
  --> ij : j = i
  · simp [ij,HI]
  --> ij : ¬j = i
  refine (HI.su fun σ => HI.su fun τ => (prod2 (o.s σ τ) ij (h ..)).mul (sn σ*sn τ)).cg (fun x => ?_) (sum_congr rfl fun σ _ => ?_)
  --> x : Fin (n + 2) → Space
  --> ⊢ Sl u x ^ 2 * (1 / ‖x i - x j‖) = ∑ i_1, ∑ i_2, sn i_1 * sn i_2 * ((∏ k, u (↑i_1 k) (x k) * u (↑i_2 k) (x k)) * (1 / ‖x i - x j‖))
  · rw [sq,Sl,sum_mul_sum]; simp only [sum_mul,prod_mul_distrib]; congr! 2; /-> x✝¹ : ↥(SG (n + 2));  a✝¹ : x✝¹ ∈ univ;  x✝ : ↥(SG (n + 2));  a✝ : x✝ ∈ univ  ⊢ (sn x✝¹ * ∏ k, u (↑x✝¹ k) (x k)) * (sn x✝ * ∏ k, u (↑x✝ k) (x k)) * (1 / ‖x i - x j‖) = sn x✝¹ * sn x✝ * (((∏ x_1, u (↑x✝¹ x_1) (x x_1)) * ∏ x_1, u (↑x✝ x_1) (x x_1)) * (1 / ‖x i - x j‖)) -/ ring
  --> σ : ↥(SG (n + 2));  x✝ : σ ∈ univ
  --> ⊢ … = ∑ i_1, sn σ * sn i_1 * (J (↑σ i) (↑i_1 i) (↑σ j) (↑i_1 j) * ∏ k, if k = i ∨ k = j then 1 else if ↑σ k = ↑i_1 k then 1 else 0)
  have K (τ : SG (n+2)) : (∏ k, if k=i ∨ k=j then (1:ℝ) else if σ.1 k=τ.1 k then 1 else 0)=if τ=σ ∨ τ.1=σ.1*Equiv.swap i j then 1 else 0 := by
    split_ifs with c
    --> c : τ = σ ∨ ↑τ = ↑σ * Equiv.swap i j
    --> ⊢ (∏ k, if k = i ∨ k = j then 1 else if ↑σ k = ↑τ k then 1 else 0) = 1
    · apply prod_eq_one; intro k _
      --> k : Fin (n + 2);  a✝ : k ∈ univ  ⊢ (if k = i ∨ k = j then 1 else if ↑σ k = ↑τ k then 1 else 0) = 1
      rcases c with c|c <;> simp +contextual [c,Equiv.swap_apply_def]
    --> c : ¬(τ = σ ∨ ↑τ = ↑σ * Equiv.swap i j)
    --> ⊢ (∏ k, if k = i ∨ k = j then 1 else if ↑σ k = ↑τ k then 1 else 0) = 0
    by_contra z
    --> z : ¬(∏ k, if k = i ∨ k = j then 1 else if ↑σ k = ↑τ k then 1 else 0) = 0  ⊢ False
    have e (k) (a : k≠i) (b : k≠j) : σ.1 k=τ.1 k := by simpa [a,b] using prod_ne_zero_iff.1 z k (mem_univ _)
    have f (k) (hk : k=i ∨ k=j) : τ.1 k=σ.1 i ∨ τ.1 k=σ.1 j := by
      obtain ⟨l,hl⟩ := σ.1.surjective (τ.1 k)
      --> l : Fin (n + 2);  hl : ↑σ l = ↑τ k
      have := @Equiv.injective _ _ τ.1 l k
      --> this : ↑τ l = ↑τ k → l = k
      clear z c h; grind
    have t := τ.1.injective.ne ij
    --> t : ↑τ j ≠ ↑τ i
    have fj := f j (.inr rfl)
    --> fj : ↑τ j = ↑σ i ∨ ↑τ j = ↑σ j
    apply c; clear z c h
    --> ⊢ τ = σ ∨ ↑τ = ↑σ * Equiv.swap i j
    rcases f i (.inl rfl) with a|a
    --> a : ↑τ i = ↑σ i
    · left; ext1; ext1 k; /-> k : Fin (n + 2)  ⊢ ↑τ k = ↑σ k -/ grind
    --> a : ↑τ i = ↑σ j
    · right; ext1 k; rw [Equiv.Perm.mul_apply]; /-> k : Fin (n + 2)  ⊢ ↑τ k = ↑σ ((Equiv.swap i j) k) -/ grind
  simp only [K,σ.2 i,σ.2 j]
  --> ⊢ (J (↑σ i) (↑σ i) (↑σ j) (↑σ j) - if ↑i < 9 ↔ ↑j < 9 then J (↑σ i) (↑σ j) (↑σ j) (↑σ i) else 0) = ∑ x, sn σ * sn x * (J (↑σ i) (↑x i) (↑σ j) (↑x j) * if x = σ ∨ ↑x = ↑σ * Equiv.swap i j then 1 else 0)
  by_cases s : i.val<9 ↔ j.val<9
  --> s : ↑i < 9 ↔ ↑j < 9
  · rw [if_pos s,Fintype.sum_eq_add σ (σ*sw i j s)]
    --> ⊢ J (↑σ i) (↑σ i) (↑σ j) (↑σ j) - J (↑σ i) (↑σ j) (↑σ j) (↑σ i) = sn σ * sn σ * (J (↑σ i) (↑σ i) (↑σ j) (↑σ j) * if σ = σ ∨ ↑σ = ↑σ * Equiv.swap i j then 1 else 0) + sn σ * sn (σ * sw i j s) * (J (↑σ i) (↑(σ * sw i j s) i) (↑σ j) (↑(σ * sw i j s) j) * if σ * sw i j s = σ ∨ ↑(σ * sw i j s) = ↑σ * Equiv.swap i j then 1 else 0)
    · rw [sn_sw σ s (Ne.symm ij)]; simp [sw,sn2]; /-> ⊢ … = J (↑σ i) (↑σ i) (↑σ j) (↑σ j) + -J (↑σ i) (↑σ j) (↑σ j) (↑σ i) -/ ring
    --> ⊢ σ ≠ σ * sw i j s
    · intro e; have := congrArg (fun t : SG (n+2) => t.1 j) e; /-> e : σ = σ * sw i j s;  this : ↑σ j = ↑(σ * sw i j s) j  ⊢ False -/ simp [sw,ij] at this
    --> ⊢ ∀ (x : ↥(SG (n + 2))), x ≠ σ ∧ x ≠ σ * sw i j s → … = 0
    · intro τ t; rw [if_neg]; /-> τ : ↥(SG (n + 2));  t : τ ≠ σ ∧ τ ≠ σ * sw i j s  ⊢ sn σ * sn τ * (J (↑σ i) (↑τ i) (↑σ j) (↑τ j) * 0) = 0 -/ simp
      --> τ : ↥(SG (n + 2));  t : τ ≠ σ ∧ τ ≠ σ * sw i j s  ⊢ ¬(τ = σ ∨ ↑τ = ↑σ * Equiv.swap i j)
      rintro (a|a); /-> a : τ = σ  ⊢ False -/ exacts [t.1 a,t.2 (Subtype.ext a)]
  --> s : ¬(↑i < 9 ↔ ↑j < 9)
  · rw [if_neg s,Fintype.sum_eq_single σ]; /-> ⊢ J (↑σ i) (↑σ i) (↑σ j) (↑σ j) - 0 = sn σ * sn σ * (J (↑σ i) (↑σ i) (↑σ j) (↑σ j) * if σ = σ ∨ ↑σ = ↑σ * Equiv.swap i j then 1 else 0) -/ simp [sn2]
    --> ⊢ ∀ (x : ↥(SG (n + 2))), x ≠ σ → … = 0
    intro τ t; rw [if_neg]; /-> τ : ↥(SG (n + 2));  t : τ ≠ σ  ⊢ sn σ * sn τ * (J (↑σ i) (↑τ i) (↑σ j) (↑τ j) * 0) = 0 -/ simp
    --> τ : ↥(SG (n + 2));  t : τ ≠ σ  ⊢ ¬(τ = σ ∨ ↑τ = ↑σ * Equiv.swap i j)
    rintro (a|a); exact t a
    --> a : ↑τ = ↑σ * Equiv.swap i j  ⊢ False
    have := τ.2 i; rw [a] at this; simp [σ.2 j] at this; /-> this : ↑j < 9 ↔ ↑i < 9 -/ exact s this.symm
lemma Sl_E {n} {u : Fin (n+2) → Space → ℝ} (o : ON u) (d : ∀ p, Differentiable ℝ (u p)) {J : Fin (n+2) → Fin (n+2) → Fin (n+2) → Fin (n+2) → ℝ} {v : Fin (n+2) → Fin (n+2) → ℝ}
    (h : ∀ p q r s, HI (fun x : Space×Space => (u p x.1*u q x.1)*(u r x.2*u s x.2)*(1/‖x.1-x.2‖)) (J p q r s))
    (l : ∀ p q, HI (fun x => ∑ k, pd (u p) k x*pd (u q) k x/2-vn ch x*(u p x*u q x)) (v p q)) (I : ∀ p q, Integrable fun x => u p x*u q x) :
    ∃ c>0, HI (fun x => Sl u x^2) c ∧ HI (en (fun x => ee x-∑ i, vn ch (x i)) (Sl u)) (c*(∑ p, v p p+(∑ p, ∑ q, (J p p q q-if (p.val<9 ↔ q.val<9) then J p q q p else 0))/2)) := by
  refine ⟨Fintype.card (SG (n+2)),by exact_mod_cast Fintype.card_pos,?_,?_⟩
  --> ⊢ HI (fun x => Sl u x ^ 2) ↑(Fintype.card ↥(SG (n + 2)))
  · refine (Sl_1 o 0 fun p q => .of (I p q)).cg (fun x => ?_) (by simp [(o _ _ Iff.rfl).2])
    --> x : Fin (n + 2) → Space
    --> ⊢ Sl u x ^ 2 = ∑ σ, ∑ τ, u (↑σ 0) (x 0) * u (↑τ 0) (x 0) * (rs u 0 σ x * rs u 0 τ x)
    rw [Sl_e 0,sq,sum_mul_sum]; congr! 2; /-> x✝¹ : ↥(SG (n + 2));  a✝¹ : x✝¹ ∈ univ;  x✝ : ↥(SG (n + 2));  a✝ : x✝ ∈ univ  ⊢ u (↑x✝¹ 0) (x 0) * rs u 0 x✝¹ x * (u (↑x✝ 0) (x 0) * rs u 0 x✝ x) = u (↑x✝¹ 0) (x 0) * u (↑x✝ 0) (x 0) * (rs u 0 x✝¹ x * rs u 0 x✝ x) -/ ring
  --> ⊢ HI … (↑(Fintype.card ↥(SG (n + 2))) * …)
  have A (f : Fin (n+2) → ℝ) : ∑ i, ∑ σ : SG (n+2), f (σ.1 i)=Fintype.card (SG (n+2))*∑ i, f i := by rw [sum_comm]; /-> ⊢ ∑ y, ∑ x, f (↑y x) = ↑(Fintype.card ↥(SG (n + 2))) * ∑ i, f i -/ simp [Equiv.sum_comp]
  have B (f : Fin (n+2) → Fin (n+2) → ℝ) : ∑ i, ∑ j, ∑ σ : SG (n+2), f (σ.1 i) (σ.1 j)=Fintype.card (SG (n+2))*∑ i, ∑ j, f i j := by
    rw [←A]; congr! 1; rw [sum_comm]; /-> x✝ : Fin (n + 2);  a✝ : x✝ ∈ univ  ⊢ ∑ y, ∑ x, f (↑y x✝) (↑y x) = ∑ σ, ∑ j, f (↑σ x✝) j -/ simp [Equiv.sum_comp]
  refine ((HI.su fun i => Sl_1 o i l).add ((HI.su fun i => HI.su (Sl_2 o h i)).mul (1/2))).cg (fun x => ?_) ?_
  --> x : Fin (n + 2) → Space
  --> ⊢ en (fun x => ee x - ∑ i, vn ch (x i)) (Sl u) x = ∑ i, ∑ σ, ∑ τ, (∑ k, pd (u (↑σ i)) k (x i) * pd (u (↑τ i)) k (x i) / 2 - vn ch (x i) * (u (↑σ i) (x i) * u (↑τ i) (x i))) * (rs u i σ x * rs u i τ x) + 1 / 2 * ∑ i, ∑ i_1, Sl u x ^ 2 * (1 / ‖x i - x i_1‖)
  · have this (i : Fin (n+2)) : ∑ σ : SG (n+2), ∑ τ : SG (n+2), (∑ k, pd (u (σ.1 i)) k (x i)*pd (u (τ.1 i)) k (x i)/2-vn ch (x i)*(u (σ.1 i) (x i)*u (τ.1 i) (x i)))*(rs u i σ x*rs u i τ x)=∑ k, fderiv ℝ (Sl u) x (Pi.single i (EuclideanSpace.single k 1))^2/2-vn ch (x i)*Sl u x^2 := by
      simp only [Sl_d d,Sl_e i,sq,sum_mul_sum,Fin.sum_univ_three]
      simp only [sum_div,mul_sum,←sum_add_distrib,←sum_sub_distrib]; congr! 2; /-> x✝¹ : ↥(SG (n + 2));  a✝¹ : x✝¹ ∈ univ;  x✝ : ↥(SG (n + 2));  a✝ : x✝ ∈ univ  ⊢ (long) -/ ring
    simp only [this,en,kinetic,ee,sum_sub_distrib,←mul_sum,←sum_mul,mul_one]; /-> ⊢ ∑ x_1, ∑ x_2, (fderiv ℝ (Sl u) x) (Pi.single x_1 (EuclideanSpace.single x_2 1)) ^ 2 / 2 + (1 / 2 * ∑ i, ∑ j, 1 / ‖x i - x j‖ - ∑ i, vn ch (x i)) * Sl u x ^ 2 = ∑ x_1, ∑ k, (fderiv ℝ (Sl u) x) (Pi.single x_1 (EuclideanSpace.single k 1)) ^ 2 / 2 - (∑ i, vn ch (x i)) * Sl u x ^ 2 + 1 / 2 * (Sl u x ^ 2 * ∑ i, ∑ i_1, 1 / ‖x i - x i_1‖) -/ ring
  --> ⊢ ↑(Fintype.card ↥(SG (n + 2))) * … = ∑ i, ∑ σ, v (↑σ i) (↑σ i) + 1 / 2 * ∑ i, ∑ i_1, ∑ σ, (J (↑σ i) (↑σ i) (↑σ i_1) (↑σ i_1) - if ↑(↑σ i) < 9 ↔ ↑(↑σ i_1) < 9 then J (↑σ i) (↑σ i_1) (↑σ i_1) (↑σ i) else 0)
  · rw [A (fun p => v p p),B (fun p q => J p p q q-if (p.val<9 ↔ q.val<9) then J p q q p else 0)]; /-> ⊢ … = ↑(Fintype.card ↥(SG (n + 2))) * ∑ i, v i i + 1 / 2 * (↑(Fintype.card ↥(SG (n + 2))) * ∑ i, ∑ j, (J i i j j - if ↑i < 9 ↔ ↑j < 9 then J i j j i else 0)) -/ ring
open Filter in
lemma cutoff {V ψ : (Fin N → Space) → ℝ} {c e E : ℝ} (s : ContDiff ℝ (⊤:ℕ∞) ψ) (p : Pauli 9 ψ) (c0 : 0< c) (h : HI (fun x => ψ x^2) c) (l : HI (en V ψ) e) (K : Integrable (kinetic (fun _ => 1) ψ))
    (b : ∀ f, ContDiff ℝ (⊤:ℕ∞) f → HasCompactSupport f → Pauli 9 f → ∫ x, f x^2=1 → E≤∫ x, en V f x) : E*c≤ e := by
  obtain ⟨χ,cs,cc,c1,cp⟩ : ∃ χ : (Fin N → Space) → ℝ, ContDiff ℝ (⊤:ℕ∞) χ ∧ HasCompactSupport χ ∧ χ 0=1 ∧ ∀ (σ : Equiv.Perm (Fin N)) x, χ (x∘σ)=χ x := by
    let B : ContDiffBump (0:Space) := ⟨1,2,by simp,by simp⟩
    refine ⟨fun x => ∏ i, B (x i),contDiff_prod fun i _ => B.contDiff.comp (by fun_prop),?_,?_,fun σ x => Equiv.prod_comp σ fun i => B (x i)⟩
    --> ⊢ HasCompactSupport fun x => ∏ i, ↑B (x i)
    · refine .intro (isCompact_univ_pi fun _ => B.hasCompactSupport) fun x hx => ?_
      --> x : Fin N → Space;  hx : x ∉ Set.univ.pi fun x => tsupport ↑B  ⊢ ∏ i, ↑B (x i) = 0
      obtain ⟨i,hi⟩ := not_forall.1 (mt Set.mem_univ_pi.2 hx)
      --> i : Fin N;  hi : x i ∉ tsupport ↑B
      exact prod_eq_zero (mem_univ i) (image_eq_zero_of_notMem_tsupport hi)
    --> ⊢ (fun x => ∏ i, ↑B (x i)) 0 = 1
    · exact prod_eq_one fun i _ => B.one_of_mem_closedBall (by simp [B])
  have c2 := cs.continuous; have c3 := cs.continuous_fderiv (by simp); have s2 := s.continuous; have s3 := s.continuous_fderiv (by simp)
  --> c2 : Continuous χ;  c3 : Continuous (fderiv ℝ χ);  s2 : Continuous ψ;  s3 : Continuous (fderiv ℝ ψ)
  obtain ⟨A,hA⟩ := cc.exists_bound_of_continuous c2
  --> A : ℝ;  hA : ∀ (x : Fin N → Space), ‖χ x‖ ≤ A
  let f (t : ℝ) (x) := χ (t•x)*ψ x
  have fs (t) : ContDiff ℝ (⊤:ℕ∞) (f t) := by fun_prop
  have fc (t) (ht : t≠0) : HasCompactSupport (f t) := (cc.comp_smul ht).mul_right
  let T (F : ℝ → (Fin N → Space) → ℝ) := ∃ v : ℝ → ℝ, Continuous v ∧ ∀ t, HI (F t) (v t)
  have T1 {a g : (Fin N → Space) → ℝ} (ac : Continuous a) (k : HasCompactSupport a) (i : Integrable g) : T fun t x => a (t•x)*g x := by
    obtain ⟨A,hA⟩ := k.exists_bound_of_continuous ac
    --> hA✝ : ∀ (x : Fin N → Space), ‖χ x‖ ≤ A✝;  hA : ∀ (x : Fin N → Space), ‖a x‖ ≤ A
    have I (t : ℝ) : Integrable fun x => a (t•x)*g x := i.bdd_mul (by fun_prop) (.of_forall fun x => hA _)
    exact ⟨_,continuous_of_dominated (fun t => (I t).1) (fun t => .of_forall fun x => by rw [norm_mul]; exact mul_le_mul_of_nonneg_right (hA _) (norm_nonneg _)) (i.norm.const_mul A) (.of_forall fun x => by fun_prop),fun t => .of (I t)⟩
  have T2 (w) (i : Integrable fun x => fderiv ℝ ψ x w^2) : T fun t x => fderiv ℝ (f t) x w^2/(2*1) := by
    have j : Integrable fun x => ψ x*fderiv ℝ ψ x w := (h.add (.of i)).1.mono' (by fun_prop) (.of_forall fun x => abs_le.2 ⟨by nlinarith [sq_nonneg (ψ x+fderiv ℝ ψ x w)],by nlinarith [sq_nonneg (ψ x-fderiv ℝ ψ x w)]⟩)
    obtain ⟨a,_,ha⟩ := T1 (a:=fun x => χ x*χ x) (by fun_prop) cc.mul_right i
    --> a : ℝ → ℝ;  left✝ : Continuous a
    --> ha : ∀ (t : ℝ), HI ((fun t x => χ (t • x) * χ (t • x) * (fderiv ℝ ψ x) w ^ 2) t) (a t)
    obtain ⟨b,_,hb⟩ := T1 (a:=fun x => χ x*fderiv ℝ χ x w) (by fun_prop) cc.mul_right j
    --> b : ℝ → ℝ;  left✝ : Continuous b
    --> hb : ∀ (t : ℝ), HI ((fun t x => χ (t • x) * (fderiv ℝ χ (t • x)) w * (ψ x * (fderiv ℝ ψ x) w)) t) (b t)
    obtain ⟨c,_,hc⟩ := T1 (a:=fun x => fderiv ℝ χ x w*fderiv ℝ χ x w) (by fun_prop) (cc.fderiv_apply ℝ w).mul_right h.1
    --> c0 : 0 < c✝;  h : HI (fun x => ψ x ^ 2) c✝;  c : ℝ → ℝ;  left✝ : Continuous c
    --> hc : ∀ (t : ℝ), HI ((fun t x => (fderiv ℝ χ (t • x)) w * (fderiv ℝ χ (t • x)) w * ψ x ^ 2) t) (c t)
    refine ⟨fun t => a t+2*t*b t+t^2*c t |> (1/2*·),by fun_prop,fun t => ((((ha t).add ((hb t).mul (2*t))).add ((hc t).mul (t^2))).mul (1/2)).cg (fun x => ?_) rfl⟩
    --> t : ℝ;  x : Fin N → Space
    --> ⊢ (fun t x => (fderiv ℝ (f t) x) w ^ 2 / (2 * 1)) t x = 1 / 2 * ((fun t x => χ (t • x) * χ (t • x) * (fderiv ℝ ψ x) w ^ 2) t x + 2 * t * (fun t x => χ (t • x) * (fderiv ℝ χ (t • x)) w * (ψ x * (fderiv ℝ ψ x) w)) t x + t ^ 2 * (fun t x => (fderiv ℝ χ (t • x)) w * (fderiv ℝ χ (t • x)) w * ψ x ^ 2) t x)
    have : HasFDerivAt (f t) _ x := ((cs.differentiable (by simp) _).hasFDerivAt.comp x ((hasFDerivAt_id (𝕜:=ℝ) x).const_smul t)).mul (s.differentiable (by simp) x).hasFDerivAt
    --> this : HasFDerivAt (f t) ((χ ∘ (t • id)) x • fderiv ℝ ψ x + ψ x • fderiv ℝ χ ((t • id) x) ∘SL (t • ContinuousLinearMap.id ℝ (Fin N → Space))) x
    simp [this.fderiv]; /-> ⊢ (χ (t • x) * (fderiv ℝ ψ x) w + ψ x * (t * (fderiv ℝ χ (t • x)) w)) ^ 2 / 2 = 2⁻¹ * (… + 2 * t * (χ (t • x) * (fderiv ℝ χ (t • x)) w * (ψ x * (fderiv ℝ ψ x) w)) + t ^ 2 * (… * ψ x ^ 2)) -/ ring
  have T3 (i : Fin N) (k : Fin 3) := T2 (Pi.single i (EuclideanSpace.single k 1)) (by
    --> i : Fin N;  k : Fin 3
    --> ⊢ Integrable (fun x => (fderiv ℝ ψ x) (Pi.single i (EuclideanSpace.single k 1)) ^ 2) volume
    refine (K.const_mul 2).mono' (by fun_prop) (.of_forall fun x => ?_)
    --> x : Fin N → Space
    --> ⊢ ‖(fderiv ℝ ψ x) (Pi.single i (EuclideanSpace.single k 1)) ^ 2‖ ≤ 2 * kinetic (fun x => 1) ψ x
    rw [norm_of_nonneg (sq_nonneg _),←div_le_iff₀' two_pos]; simp only [kinetic,mul_one]
    --> ⊢ … / 2 ≤ ∑ x_1, ∑ x_2, (fderiv ℝ ψ x) (Pi.single x_1 (EuclideanSpace.single x_2 1)) ^ 2 / 2
    refine le_trans ?_ (single_le_sum (fun _ _ => by positivity) (mem_univ i))
    --> ⊢ … ≤ ∑ x_1, (fderiv ℝ ψ x) (Pi.single i (EuclideanSpace.single x_1 1)) ^ 2 / 2
    refine le_trans ?_ (single_le_sum (fun _ _ => by positivity) (mem_univ k)); /-> ⊢ … ≤ (fderiv ℝ ψ x) (Pi.single i (EuclideanSpace.single k 1)) ^ 2 / 2 -/ rfl)
  --> T3 : ∀ (i : Fin N) (k : Fin 3), T fun t x => (fderiv ℝ (f t) x) (Pi.single i (EuclideanSpace.single k 1)) ^ 2 / (2 * 1)
  choose k kc hk using T3
  --> k : Fin N → Fin 3 → ℝ → ℝ;  kc : ∀ (i : Fin N) (k_1 : Fin 3), Continuous (k i k_1)
  --> hk : ∀ (i : Fin N) (k_1 : Fin 3) (t : ℝ), HI ((fun t x => (fderiv ℝ (f t) x) (Pi.single i (EuclideanSpace.single k_1 1)) ^ 2 / (2 * 1)) t) (k i k_1 t)
  obtain ⟨v,vc,hv⟩ := T1 (a:=fun x => χ x*χ x) (by fun_prop) cc.mul_right (l.sub (.of K)).1
  --> v : ℝ → ℝ;  vc : Continuous v
  --> hv : ∀ (t : ℝ), HI ((fun t x => χ (t • x) * χ (t • x) * (en V ψ x - kinetic (fun x => 1) ψ x)) t) (v t)
  obtain ⟨n,nc,hn⟩ := T1 (a:=fun x => χ x*χ x) (by fun_prop) cc.mul_right h.1
  --> n : ℝ → ℝ;  nc : Continuous n
  --> hn : ∀ (t : ℝ), HI ((fun t x => χ (t • x) * χ (t • x) * ψ x ^ 2) t) (n t)
  have Hn (t) : HI (fun x => f t x^2) (n t) := (hn t).cg (fun x => by simp only [f]; ring) rfl
  have He (t) : HI (en V (f t)) (∑ i, ∑ j, k i j t+v t) := ((HI.su fun i => HI.su fun j => hk i j t).add (hv t)).cg (fun x => by simp only [en,kinetic,f]; ring) rfl
  have f0 : f 0=ψ := by simp [f,c1]
  have n0 : n 0=c := by rw [←(Hn 0).2,f0,h.2]
  rw [←n0,←l.2,←f0,(He 0).2]
  --> ⊢ E * n 0 ≤ ∑ i, ∑ j, k i j 0 + v 0
  have L {g : ℝ → ℝ} (h : Continuous g) : Tendsto g (nhdsWithin 0 {0}ᶜ) (nhds (g 0)) := h.continuousWithinAt
  refine le_of_tendsto_of_tendsto ((L nc).const_mul E) (L (g:=fun t => ∑ i, ∑ j, k i j t+v t) (by fun_prop)) ?_
  --> ⊢ (fun x => E * n x) ≤ᶠ[nhdsWithin 0 {0}ᶜ] fun t => ∑ i, ∑ j, k i j t + v t
  filter_upwards [self_mem_nhdsWithin,(L nc).eventually_const_lt (n0 ▸ c0)] with t t0 nt
  --> t : ℝ;  t0 : t ∈ {0}ᶜ;  nt : 0 < n t  ⊢ E * n t ≤ ∑ i, ∑ j, k i j t + v t
  obtain ⟨r,hr⟩ : ∃ r : ℝ, r^2=(n t)⁻¹ := ⟨_,sq_sqrt (by positivity)⟩
  have := b (fun x => r*f t x) (contDiff_const.mul (fs t)) (fc t t0).mul_left (fun i j a b x => by
    --> i j : Fin N;  a : i ≠ j;  b : ↑i < 9 ↔ ↑j < 9;  x : Fin N → Space
    --> ⊢ (fun x => r * f t x) (x ∘ ⇑(Equiv.swap i j)) = -(fun x => r * f t x) x
    have : χ (t•(x∘Equiv.swap i j))=χ (t•x) := cp _ (t•x)
    simp only [f,this,p i j a b x]; ring) (by simp_rw [mul_pow]; rw [((Hn t).mul _).2,hr]; /-> ⊢ (n t)⁻¹ * n t = 1 -/ field_simp)
  --> this : E ≤ ∫ (x : Fin N → Space), en V (fun x => r * f t x) x
  rw [←le_div_iff₀ nt,div_eq_inv_mul,←hr,←((He t).mul _).2]
  --> ⊢ E ≤ ∫ (x : Fin N → Space), (fun x => r ^ 2 * en V (f t) x) x
  refine this.trans_eq ?_; congr 1; ext x
  --> x : Fin N → Space  ⊢ en V (fun x => r * f t x) x = (fun x => r ^ 2 * en V (f t) x) x
  simp only [en,kinetic,fderiv_const_mul ((fs t).differentiable (by simp) x),ContinuousLinearMap.smul_apply,smul_eq_mul,mul_pow,mul_div_assoc,←mul_sum]; /-> ⊢ r ^ 2 * ∑ i, ∑ i_1, (fderiv ℝ (f t) x) (Pi.single i (EuclideanSpace.single i_1 1)) ^ 2 / (2 * 1) + V x * (r ^ 2 * f t x ^ 2) = r ^ 2 * (∑ x_1, ∑ x_2, (fderiv ℝ (f t) x) (Pi.single x_1 (EuclideanSpace.single x_2 1)) ^ 2 / (2 * 1) + V x * f t x ^ 2) -/ ring
lemma Sl_K (o : ON u) (d : ∀ p, Differentiable ℝ (u p)) (I : ∀ p q, Integrable fun x => ∑ k, pd (u p) k x*pd (u q) k x/2) : Integrable (kinetic (fun _ => 1) (Sl u)) := by
  refine ((HI.su fun i => Sl_1 o i fun p q => .of (I p q)).cg (fun x => sum_congr rfl fun i _ => ?_) rfl).1
  --> x : Fin N → Space;  i : Fin N;  x✝ : i ∈ univ
  --> ⊢ ∑ k, (fderiv ℝ (Sl u) x) (Pi.single i (EuclideanSpace.single k 1)) ^ 2 / (2 * (fun x => 1) i) = ∑ σ, ∑ τ, (∑ k, pd (u (↑σ i)) k (x i) * pd (u (↑τ i)) k (x i) / 2) * (rs u i σ x * rs u i τ x)
  simp only [Sl_d d,sq,sum_mul_sum,Fin.sum_univ_three]
  simp only [sum_div,←sum_add_distrib]; congr! 2; /-> x✝¹ : ↥(SG N);  a✝¹ : x✝¹ ∈ univ;  x✝ : ↥(SG N);  a✝ : x✝ ∈ univ  ⊢ (long) -/ ring
end

def bC (a : ℕ) : Space := !₂[bc a 0,bc a 1,bc a 2]
abbrev bG (a : ℕ) := Ga (ba a) (bC a)
def lc (c : ℕ → ℝ) (x) := ∑ a∈range nb, c a*bG a x
def bf (M : ℕ → ℕ → ℝ) (c d : ℕ → ℝ) := ∑ a∈range nb, ∑ b∈range nb, c a*d b*M a b
lemma HI.bl {Ω : Type} [MeasureSpace Ω] {f : ℕ → ℕ → Ω → ℝ} {M : ℕ → ℕ → ℝ} (c d) (h : ∀ a< nb, ∀ b< nb, HI (f a b) (M a b)) : HI (fun x => bf (f · · x) c d) (bf M c d) :=
  HI.sum _ fun a ha => HI.sum _ fun b hb => (h a (mem_range.1 ha) b (mem_range.1 hb)).mul _
lemma bf_m (M c d) (w : ℝ) : bf (fun a b => M a b*w) c d=bf M c d*w := by simp only [bf,sum_mul,mul_assoc]
lemma bf_l (M c d) (w : ℝ) : bf (fun a b => w*M a b) c d=w*bf M c d := by simp only [mul_comm w,bf_m]
lemma lc_m (c d x) : lc c x*lc d x=bf (fun a b => bG a x*bG b x) c d := by simp only [lc,bf,sum_mul_sum]; congr! 2; /-> x✝¹ : ℕ;  a✝¹ : x✝¹ ∈ range nb;  x✝ : ℕ;  a✝ : x✝ ∈ range nb  ⊢ c x✝¹ * bG x✝¹ x * (d x✝ * bG x✝ x) = c x✝¹ * d x✝ * (bG x✝¹ x * bG x✝ x) -/ ring
lemma bd_e (a b) : ‖bC a-bC b‖^2=bd a b := by simp [nsq,bd,bC,sum_range_succ]
lemma lc_d (c k x) : pd (lc c) k x=∑ a∈range nb, c a*pd (bG a) k x := by
  have : HasFDerivAt (lc c) _ x := HasFDerivAt.fun_sum fun a _ => (Ga_d (ba a) (bC a) x).hasFDerivAt.const_mul (c a)
  --> this : HasFDerivAt (lc c) (∑ i ∈ range nb, c i • fderiv ℝ (Ga (ba i) (bC i)) x) x
  simp [pd,this.fderiv]
lemma bf_s (c d) : bf bS c d=bf bS d c := by
  unfold bf; rw [sum_comm]; congr! 2 with a _ b _
  --> a : ℕ;  a✝¹ : a ∈ range nb;  b : ℕ;  a✝ : b ∈ range nb  ⊢ c b * d a * bS b a = d a * c b * bS a b
  simp only [bS,←bd_e,norm_sub_rev (bC a),ov,add_comm,mul_comm]
lemma gs_o (h : ∀ k<9, 0< gn k) : ∀ k<9, ∀ l< k, bf bS (gs k) (gs l)=0 := by
  intro k; induction k using Nat.strong_induction_on with | _ k ih =>
  --> k : ℕ;  ih : ∀ m < k, m < 9 → ∀ l < m, bf bS (gs m) (gs l) = 0
  --> ⊢ k < 9 → ∀ l < k, bf bS (gs k) (gs l) = 0
  intro hk l hl
  --> hk : k < 9;  l : ℕ;  hl : l < k
  have e : gs k=fun c => bo k c-∑ m∈range k, bf bS (bo k) (gs m)/gn m*gs m c := by ext c; rw [gs]; /-> c : ℕ  ⊢ bo k c - ∑ l ∈ range k, ((∑ a ∈ range nb, ∑ b ∈ range nb, bo k a * gs l b * bS a b) / ∑ a ∈ range nb, ∑ b ∈ range nb, gs l a * gs l b * bS a b) * gs l c = … -/ rfl
  have L (t : ℕ → ℝ) : bf bS (fun c => bo k c-∑ m∈range k, t m*gs m c) (gs l)=bf bS (bo k) (gs l)-∑ m∈range k, t m*bf bS (gs m) (gs l) := by
    simp only [bf,sub_mul,sum_sub_distrib,sum_mul,mul_sum,mul_assoc,sum_comm (s:=range k) (t:=range nb)]
  rw [e,L,sum_eq_single_of_mem l (mem_range.2 hl)]
  --> ⊢ bf bS (bo k) (gs l) - bf bS (bo k) (gs l) / gn l * bf bS (gs l) (gs l) = 0
  · exact sub_eq_zero.2 (div_mul_cancel₀ _ (h l (by omega)).ne').symm
  --> ⊢ ∀ b ∈ range k, b ≠ l → bf bS (bo k) (gs b) / gn b * bf bS (gs b) (gs l) = 0
  intro m hm n; rw [mem_range] at hm
  --> m : ℕ;  hm : m < k;  n : m ≠ l  ⊢ bf bS (bo k) (gs m) / gn m * bf bS (gs m) (gs l) = 0
  rcases n.lt_or_gt with n|n
  --> n : m < l
  · rw [bf_s (gs m),ih l hl (by omega) m n,mul_zero]
  --> n : l < m
  · rw [ih m hm (by omega) l n,mul_zero]
lemma erT_e (a b c d : ℕ) : erT (max a b) (min a b) (max c d) (min c d)=eri a b c d := by
  have S (a b : ℕ) : bS a b=bS b a := by simp only [bS,←bd_e,norm_sub_rev (bC a),ov,add_comm,mul_comm]
  have P (a b k : ℕ) : bP a b k=bP b a k := by simp only [bP,add_comm]
  have A (c d : ℕ) : eri b a c d=eri a b c d := by simp only [eri,S b a,P b a,add_comm (ba b) (ba a)]
  have B : eri a b d c=eri a b c d := by simp only [eri,S d c,P d c,add_comm (ba d) (ba c)]
  rw [erT,if_pos ⟨min_le_max,min_le_max⟩]
  --> ⊢ eri (max a b) (min a b) (max c d) (min c d) = eri a b c d
  rcases le_total a b with h|h <;> rcases le_total c d with k|k <;> simp [h,k,A,B]
lemma upper (h : ∀ a< nb, 0< ba a) (g : ∀ k<9, 0< gn k) {E C : ℝ}
    (b : ∀ f : (Fin 17 → Space) → ℝ, ContDiff ℝ (⊤:ℕ∞) f → HasCompactSupport f → Pauli 9 f → ∫ x, f x^2=1 → E≤∫ x, en (fun x => ee x-∑ i, vn ch (x i)+C) f x) : E≤ E1+E2/2+C := by
  have hS (c d) : HI (fun x => lc c x*lc d x) (bf bS c d) := by
    simp only [lc_m]; refine HI.bl _ _ fun a ha b hb => ?_
    --> a : ℕ;  ha : a < nb;  b : ℕ;  hb : b < nb  ⊢ HI (fun x => bG a x * bG b x) (bS a b)
    rw [bS,←bd_e]; /-> ⊢ HI (fun x => bG a x * bG b x) (ov (ba a) (ba b) (‖bC a - bC b‖ ^ 2)) -/ exact Ga_o (h a ha) (h b hb) _ _
  have hT (c d) : HI (fun x => ∑ k, pd (lc c) k x*pd (lc d) k x/2) (bf bT c d) := by
    refine (HI.bl c d fun a ha b hb => Ga_t (h a ha) (h b hb) (bC a) (bC b)).cg (fun x => ?_) (by simp only [bd_e]; /-> ⊢ bf bT c d = bf (fun a b => ov (ba a) (ba b) (bd a b) * (ba a * ba b / (ba a + ba b)) * (3 - 2 * (ba a * ba b / (ba a + ba b)) * bd a b)) c d -/ rfl)
    --> x : Space
    --> ⊢ … = bf (fun x1 x2 => ∑ k, pd (Ga (ba x1) (bC x1)) k x * pd (Ga (ba x2) (bC x2)) k x / 2) c d
    simp only [lc_d,bf,sum_mul_sum,Fin.sum_univ_three]; simp only [sum_div,←sum_add_distrib]; congr! 2; ring
  have hV (c d) : HI (fun x => vn ch x*(lc c x*lc d x)) (bf (fun a b => ∑ c∈range 4, ch c*bV a b c) c d) := by
    simp only [lc_m,←bf_l]; refine HI.bl _ _ fun a ha b hb => ?_
    --> a : ℕ;  ha : a < nb;  b : ℕ;  hb : b < nb
    --> ⊢ HI (fun x => vn ch x * (bG a x * bG b x)) (∑ c ∈ range 4, ch c * bV a b c)
    simp only [vn,sum_mul,bG,Ga_m (h a ha) (h b hb),bd_e]
    --> ⊢ HI (fun x => ∑ i ∈ range 4, ch i * (1 / ‖x - ax (zz i)‖) * (rexp (-(ba a * ba b / (ba a + ba b)) * bd a b) * Ga (ba a + ba b) (ctr (ba a) (ba b) (bC a) (bC b)) x)) (∑ c ∈ range 4, ch c * bV a b c)
    refine HI.sum _ fun c _ => ((Ga_v (add_pos (h a ha) (h b hb)) (ctr (ba a) (ba b) (bC a) (bC b)) (ax (zz c))).mul (ch c*exp (-(ba a*ba b/(ba a+ba b))*bd a b))).cg (fun x => by ring) ?_
    --> c : ℕ;  x✝ : c ∈ range 4
    --> ⊢ ch c * bV a b c = ch c * … * (vol (ba a + ba b) * cou (ba a + ba b) (‖ctr (ba a) (ba b) (bC a) (bC b) - ax (zz c)‖ ^ 2))
    simp [nax,ctr_a,bV,bS,ov,bP,bC,mul_assoc]
  have hE (p q r s) : HI (fun x : Space×Space => (lc p x.1*lc q x.1)*(lc r x.2*lc s x.2)*(1/‖x.1-x.2‖)) (bf (fun a b => bf (eri a b) r s) p q) := by
    simp only [lc_m p q,←bf_m]; refine HI.bl _ _ fun a ha b hb => ?_
    --> a : ℕ;  ha : a < nb;  b : ℕ;  hb : b < nb
    --> ⊢ HI (fun x => bG a x.1 * bG b x.1 * (lc r x.2 * lc s x.2) * (1 / ‖x.1 - x.2‖)) (bf (eri a b) r s)
    simp only [lc_m r s,←bf_m,←bf_l]; refine HI.bl _ _ fun c hc d hd => ?_
    --> c : ℕ;  hc : c < nb;  d : ℕ;  hd : d < nb
    --> ⊢ HI (fun x => bG a x.1 * bG b x.1 * (bG c x.2 * bG d x.2) * (1 / ‖x.1 - x.2‖)) (eri a b c d)
    simp only [bG,Ga_m (h a ha) (h b hb),Ga_m (h c hc) (h d hd),bd_e]
    --> ⊢ HI (fun x => rexp (-(ba a * ba b / (ba a + ba b)) * bd a b) * Ga (ba a + ba b) (ctr (ba a) (ba b) (bC a) (bC b)) x.1 * (rexp (-(ba c * ba d / (ba c + ba d)) * bd c d) * Ga (ba c + ba d) (ctr (ba c) (ba d) (bC c) (bC d)) x.2) * (1 / ‖x.1 - x.2‖)) (eri a b c d)
    refine ((Ga_e (add_pos (h a ha) (h b hb)) (add_pos (h c hc) (h d hd)) (ctr (ba a) (ba b) (bC a) (bC b)) (ctr (ba c) (ba d) (bC c) (bC d))).mul (exp (-(ba a*ba b/(ba a+ba b))*bd a b)*exp (-(ba c*ba d/(ba c+ba d))*bd c d))).cg (fun x => by ring) ?_
    --> ⊢ eri a b c d = … * … * (vol (ba a + ba b) * vol (ba c + ba d) * cou ((ba a + ba b) * (ba c + ba d) / (ba a + ba b + (ba c + ba d))) (‖ctr (ba a) (ba b) (bC a) (bC b) - ctr (ba c) (ba d) (bC c) (bC d)‖ ^ 2))
    have : ‖ctr (ba a) (ba b) (bC a) (bC b)-ctr (ba c) (ba d) (bC c) (bC d)‖^2=∑ k∈range 3, (bP a b k-bP c d k)^2 := by simp [nsq,ctr_a,bP,bC,sum_range_succ]
    simp only [this,eri,cou2_e,bS,ov]; /-> ⊢ … * vol (ba a + ba b) * (… * vol (ba c + ba d)) * cou … (∑ k ∈ range 3, (bP a b k - bP c d k) ^ 2) = rexp (-(ba a * ba b / (ba a + ba b)) * bd a b) * rexp (-(ba c * ba d / (ba c + ba d)) * bd c d) * (vol (ba a + ba b) * vol (ba c + ba d) * cou ((ba a + ba b) * (ba c + ba d) / (ba a + ba b + (ba c + ba d))) (∑ k ∈ range 3, (bP a b k - bP c d k) ^ 2)) -/ ring
  let u (i : Fin 17) := lc (orb i)
  have o : ON u := by
    intro p q s
    --> p q : Fin 17;  s : ↑p < 9 ↔ ↑q < 9  ⊢ HI (fun x => u p x * u q x) (if p = q then 1 else 0)
    refine (hS _ _).cg (fun _ => rfl) ?_
    --> ⊢ (if p = q then 1 else 0) = bf bS (orb ↑p) (orb ↑q)
    have : bf bS (orb p) (orb q)=bf bS (gs (p.val%9)) (gs (q.val%9))/(√(gn (p.val%9))*√(gn (q.val%9))) := by simp only [bf,orb,sum_div]; congr! 2; /-> x✝¹ : ℕ;  a✝¹ : x✝¹ ∈ range nb;  x✝ : ℕ;  a✝ : x✝ ∈ range nb  ⊢ gs (↑p % 9) x✝¹ / √(gn (↑p % 9)) * (gs (↑q % 9) x✝ / √(gn (↑q % 9))) * bS x✝¹ x✝ = gs (↑p % 9) x✝¹ * gs (↑q % 9) x✝ * bS x✝¹ x✝ / (√(gn (↑p % 9)) * √(gn (↑q % 9))) -/ ring
    rw [this]; split_ifs with e
    --> e : p = q  ⊢ 1 = bf bS (gs (↑p % 9)) (gs (↑q % 9)) / (√(gn (↑p % 9)) * √(gn (↑q % 9)))
    · have := g (q.val%9) (by omega)
      --> this : 0 < gn (↑q % 9)
      rw [e,mul_self_sqrt this.le]; /-> ⊢ 1 = bf bS (gs (↑q % 9)) (gs (↑q % 9)) / gn (↑q % 9) -/ exact (div_self this.ne').symm
    --> e : ¬p = q  ⊢ 0 = bf bS (gs (↑p % 9)) (gs (↑q % 9)) / (√(gn (↑p % 9)) * √(gn (↑q % 9)))
    rcases (by omega : p.val%9< q.val%9 ∨ q.val%9< p.val%9) with l|l
    --> l : ↑p % 9 < ↑q % 9
    · rw [bf_s,gs_o g _ (by omega) _ l,zero_div]
    --> l : ↑q % 9 < ↑p % 9
    · rw [gs_o g _ (by omega) _ l,zero_div]
  have us (p) : ContDiff ℝ (⊤:ℕ∞) (u p) := by unfold u lc bG; /-> ⊢ ContDiff ℝ ↑⊤ fun x => ∑ a ∈ range nb, orb (↑p) a * Ga (ba a) (bC a) x -/ fun_prop
  have d (p) := (us p).differentiable (by simp)
  --> d : ∀ (p : Fin 17), Differentiable ℝ (u p)
  obtain ⟨c,c0,hn,he⟩ := Sl_E (n:=15) o d (fun p q r s => hE (orb p) (orb q) (orb r) (orb s)) (fun p q => (hT (orb p) (orb q)).sub (hV (orb p) (orb q))) (fun p q => (hS _ _).1)
  --> c : ℝ;  c0 : c > 0;  hn : HI (fun x => Sl u x ^ 2) c
  --> he : HI (en (fun x => ee x - ∑ i, vn ch (x i)) (Sl u)) (c * (∑ p, (bf bT (orb ↑p) (orb ↑p) - bf (fun a b => ∑ c ∈ range 4, ch c * bV a b c) (orb ↑p) (orb ↑p)) + (∑ p, ∑ q, (bf (fun a b => bf (eri a b) (orb ↑q) (orb ↑q)) (orb ↑p) (orb ↑p) - if ↑p < 9 ↔ ↑q < 9 then bf (fun a b => bf (eri a b) (orb ↑q) (orb ↑p)) (orb ↑p) (orb ↑q) else 0)) / 2))
  refine le_of_mul_le_mul_right (cutoff (ψ:=Sl u) (ContDiff.sum fun σ _ => contDiff_const.mul (contDiff_prod fun k _ => (us _).comp (by fun_prop))) (Sl_p u) c0 hn ((he.add (hn.mul C)).cg (fun x => by simp only [en]; ring) ?_) (Sl_K o d fun p q => (hT _ _).1) b) c0
  --> ⊢ (E1 + E2 / 2 + C) * c = c * (∑ p, (bf bT (orb ↑p) (orb ↑p) - bf (fun a b => ∑ c ∈ range 4, ch c * bV a b c) (orb ↑p) (orb ↑p)) + (∑ p, ∑ q, (bf (fun a b => bf (eri a b) (orb ↑q) (orb ↑q)) (orb ↑p) (orb ↑p) - if ↑p < 9 ↔ ↑q < 9 then bf (fun a b => bf (eri a b) (orb ↑q) (orb ↑p)) (orb ↑p) (orb ↑q) else 0)) / 2) + C * c
  have Z {a b : ℝ} (h : E1=a) (k : E2=b) : (E1+E2/2+C)*c=c*(a+b/2)+C*c := by rw [h,k]; /-> ⊢ (a + b / 2 + C) * c = c * (a + b / 2) + C * c -/ ring
  apply Z
  --> ⊢ E1 = ∑ p, (bf bT (orb ↑p) (orb ↑p) - bf (fun a b => ∑ c ∈ range 4, ch c * bV a b c) (orb ↑p) (orb ↑p))
  · rw [E1,sum_range (n:=17)]; /-> ⊢ ∑ i, ∑ a ∈ range nb, ∑ b ∈ range nb, orb (↑i) a * orb (↑i) b * bH a b = … -/ simp only [bf,bH,mul_sub,sum_sub_distrib]
  --> ⊢ E2 = ∑ p, …
  have this (a b c d : ℕ) : Dt a b*Dt c d-Du a d*Du b c-Dd a d*Dd b c=∑ p : Fin 17, ∑ q : Fin 17, (orb p a*orb p b*(orb q c*orb q d)-if (p.val<9 ↔ q.val<9) then orb p a*orb q b*(orb q c*orb p d) else 0) := by
    simp only [Dt,Du,Dd,sum_range,sum_mul_sum,←sum_sub_distrib]
    --> ⊢ ∑ x, ∑ x_1, ((orb (↑x) a * orb (↑x) b * (orb (↑x_1) c * orb (↑x_1) d) - (if ↑x < 9 then orb (↑x) a * orb (↑x) d else 0) * if ↑x_1 < 9 then orb (↑x_1) b * orb (↑x_1) c else 0) - (if ↑x < 9 then 0 else orb (↑x) a * orb (↑x) d) * if ↑x_1 < 9 then 0 else orb (↑x_1) b * orb (↑x_1) c) = …
    refine sum_congr rfl fun p _ => sum_congr rfl fun q _ => ?_
    --> p : Fin 17;  x✝¹ : p ∈ univ;  q : Fin 17;  x✝ : q ∈ univ
    --> ⊢ ((… - (if ↑p < 9 then orb (↑p) a * orb (↑p) d else 0) * if ↑q < 9 then orb (↑q) b * orb (↑q) c else 0) - (if ↑p < 9 then 0 else orb (↑p) a * orb (↑p) d) * if ↑q < 9 then 0 else orb (↑q) b * orb (↑q) c) = orb (↑p) a * orb (↑p) b * (orb (↑q) c * orb (↑q) d) - …
    by_cases x : p.val<9 <;> by_cases y : q.val<9 <;> simp only [x,y,if_true,if_false,iff_self,iff_true,true_iff] <;> ring
  simp only [E2,erT_e,this,sum_mul,sum_comm (s:=range nb) (t:=(univ : Finset (Fin 17)))]
  --> ⊢ ∑ x, ∑ y, ∑ x_1 ∈ range nb, ∑ x_2 ∈ range nb, ∑ x_3 ∈ range nb, ∑ x_4 ∈ range nb, (orb (↑x) x_1 * orb (↑x) x_2 * (orb (↑y) x_3 * orb (↑y) x_4) - if ↑x < 9 ↔ ↑y < 9 then orb (↑x) x_1 * orb (↑y) x_2 * (orb (↑y) x_3 * orb (↑x) x_4) else 0) * eri x_1 x_2 x_3 x_4 = …
  refine sum_congr rfl fun p _ => sum_congr rfl fun q _ => ?_
  --> p : Fin 17;  x✝¹ : p ∈ univ;  q : Fin 17;  x✝ : q ∈ univ
  --> ⊢ ∑ x ∈ range nb, ∑ x_1 ∈ range nb, ∑ x_2 ∈ range nb, ∑ x_3 ∈ range nb, (orb (↑p) x * orb (↑p) x_1 * (orb (↑q) x_2 * orb (↑q) x_3) - if ↑p < 9 ↔ ↑q < 9 then orb (↑p) x * orb (↑q) x_1 * (orb (↑q) x_2 * orb (↑p) x_3) else 0) * eri x x_1 x_2 x_3 = … - …
  split_ifs <;> simp only [bf,sub_zero,sub_mul,sum_sub_distrib,mul_sum,mul_assoc]

structure BC {X : Type} [NormedAddCommGroup X] [MeasurableSpace X] (f : X → ℝ) : Prop where
  m : Measurable f
  b : ∃ C, ∀ x, ‖f x‖≤ C
  s : ∃ r, ∀ x, f x≠0 → ‖x‖≤ r
section
variable {X : Type} [NormedAddCommGroup X] [MeasureSpace X] [BorelSpace X] [ProperSpace X] [IsFiniteMeasureOnCompacts (volume : Measure X)] {f g : X → ℝ}
lemma BC.i (h : BC f) : Integrable f := by
  obtain ⟨m,⟨C,b⟩,r,s⟩ := h
  --> m : Measurable f;  C : ℝ;  b : ∀ (x : X), ‖f x‖ ≤ C;  r : ℝ;  s : ∀ (x : X), f x ≠ 0 → ‖x‖ ≤ r
  exact (integrableOn_iff_integrable_of_support_subset (s:=Metric.closedBall 0 r) (fun x hx => by simpa using s x hx)).1 (Measure.integrableOn_of_bounded measure_closedBall_lt_top.ne m.aestronglyMeasurable (.of_forall b))
lemma BC.mi (h : BC f) (k : Integrable g) : Integrable fun x => f x*g x := by
  obtain ⟨C,b⟩ := h.b; /-> C : ℝ;  b : ∀ (x : X), ‖f x‖ ≤ C -/ exact k.bdd_mul h.m.aestronglyMeasurable (.of_forall b)
lemma BC.sq (h : BC f) : Integrable fun x => f x^2 := by simpa only [pow_two] using h.mi h.i
lemma BC.of (c : Continuous f) (k : HasCompactSupport f) : BC f := by
  obtain ⟨r,h⟩ := k.isBounded.exists_norm_le
  --> r : ℝ;  h : ∀ x ∈ tsupport f, ‖x‖ ≤ r
  exact ⟨c.measurable,k.exists_bound_of_continuous c,r,fun x hx => h x (subset_tsupport _ hx)⟩
lemma wint {w : X → ℝ} (c : Continuous f) (k : HasCompactSupport f) (i : Integrable fun x => g x*w x) (d : Continuous g) (p : ∀ x, 0< g x) : Integrable fun x => w x*f x^2 :=
  ((BC.of (f:=fun x => f x*(f x/g x)) (c.mul (c.div d fun x => (p x).ne')) k.mul_right).mi i).congr (.of_forall fun x => by have := p x; dsimp only; /-> this : 0 < g x  ⊢ f x * (f x / g x) * (g x * w x) = w x * f x ^ 2 -/ field_simp)
end
section
variable {n : ℕ} {F ψ : (Fin (n+1) → Space) → ℝ} {w : Space → ℝ}
lemma slice (i) (I : Integrable F) : ∫ x, F x=∫ z : Fin n → Space, ∫ y, F (update (Fin.insertNth (α:=fun _ => Space) i 0 z) i y) := by
  have := (HI.of I).cp (volume_preserving_piFinSuccAbove (fun _ => Space) i).symm
  --> this : HI (fun y => F ((MeasurableEquiv.piFinSuccAbove (fun x => Space) i).symm y)) (∫ (x : Fin (n + 1) → Space), F x)
  rw [←this.2]; refine (integral_prod_symm _ this.1).trans ?_
  --> ⊢ ∫ (y : Fin n → Space) (x : Space), F ((MeasurableEquiv.piFinSuccAbove (fun x => Space) i).symm (x, y)) = …
  simp only [Fin.update_insertNth]; /-> ⊢ … = ∫ (z : Fin n → Space) (y : Space), F (i.insertNth y z) -/ rfl
lemma slice_e (i) {G} (I : Integrable F) (J : Integrable G) (h : ∀ x, ∫ y, F (update x i y)=∫ y, G (update x i y)) : ∫ x, F x=∫ x, G x := by rw [slice i I,slice i J]; simp only [h]
def Pj (w : Space → ℝ) (ψ : (Fin (n+1) → Space) → ℝ) (i) (x : Fin (n+1) → Space) := w (x i)*∫ y, w y*ψ (update x i y)
lemma Pj_u (i x y) : Pj w ψ i (update x i y)=w y*∫ y, w y*ψ (update x i y) := by simp [Pj]
lemma Pj_b (h : BC w) (k : BC ψ) (i) : BC (Pj w ψ i) := by
  have I := h.i
  --> I : Integrable w volume
  obtain ⟨m,⟨C,b⟩,r,s⟩ := h; obtain ⟨m',⟨C',b'⟩,r',s'⟩ := k
  --> m : Measurable w;  C : ℝ;  b : ∀ (x : Space), ‖w x‖ ≤ C;  r : ℝ;  s : ∀ (x : Space), w x ≠ 0 → ‖x‖ ≤ r
  --> m' : Measurable ψ;  C' : ℝ;  b' : ∀ (x : Fin (n + 1) → Space), ‖ψ x‖ ≤ C';  r' : ℝ
  --> s' : ∀ (x : Fin (n + 1) → Space), ψ x ≠ 0 → ‖x‖ ≤ r'
  refine ⟨(m.comp (measurable_pi_apply i)).mul (StronglyMeasurable.integral_prod_right' (f:=fun p : (Fin (n+1) → Space)×Space => w p.2*ψ (update p.1 i p.2)) (Measurable.stronglyMeasurable (by fun_prop))).measurable,⟨C*∫ y, ‖w y‖*C',fun x => ?_⟩,max r r',fun x hx => ?_⟩
  --> x : Fin (n + 1) → Space  ⊢ ‖Pj w ψ i x‖ ≤ C * ∫ (y : Space), ‖w y‖ * C'
  · exact norm_mul_le_of_le (b _) (norm_integral_le_of_norm_le (I.norm.mul_const _) (.of_forall fun y => norm_mul_le_of_le le_rfl (b' _)))
  --> x : Fin (n + 1) → Space;  hx : Pj w ψ i x ≠ 0  ⊢ ‖x‖ ≤ max r r'
  obtain ⟨y,hy⟩ : ∃ y, ψ (update x i y)≠0 := by by_contra! z; /-> z : ∀ (y : Space), ψ (update x i y) = 0  ⊢ False -/ simp [Pj,z] at hx
  refine (pi_norm_le_iff_of_nonempty _).2 fun j => ?_
  --> j : Fin (n + 1)  ⊢ ‖x j‖ ≤ max r r'
  by_cases e : j=i
  --> e : j = i
  · rw [e]; /-> ⊢ ‖x i‖ ≤ max r r' -/ exact le_max_of_le_left (s _ (left_ne_zero_of_mul hx))
  --> e : ¬j = i
  · exact le_max_of_le_right (by simpa [e] using (norm_le_pi_norm _ j).trans (s' _ hy))
lemma Pj_s (i x) : ∫ y, Pj w ψ i (update x i y)*F (update x i y)=(∫ y, w y*F (update x i y))*∫ y, w y*ψ (update x i y) := by
  rw [←integral_mul_const]; /-> ⊢ … = ∫ (a : Space), w a * F (update x i a) * … -/ simp only [Pj_u,mul_right_comm]
lemma bessel1 (h : BC w) (k : BC ψ) (s : Finset (Fin (n+1))) (p : ∀ i∈s, ∀ j∈s, i≠j → ∀ x, ψ (x∘Equiv.swap i j)= -ψ x) (o : ∫ x, ψ x^2=1) : ∑ i∈s, ∫ x, Pj w ψ i x*ψ x≤∫ y, w y^2 := by
  have b := Pj_b h k
  --> b : ∀ (i : Fin (n + 1)), BC (Pj w ψ i)
  set c := ∫ y, w y^2 with hc
  --> ⊢ ∑ i ∈ s, ∫ (x : Fin (n + 1) → Space), Pj w ψ i x * ψ x ≤ c
  have c0 : 0≤ c := integral_nonneg fun _ => sq_nonneg _
  have A (i) (hi : i∈s) (j) (hj : j∈s) : HI (fun x => Pj w ψ i x*Pj w ψ j x) (if i=j then c*∫ x, Pj w ψ i x*ψ x else 0) := by
    have I := (b i).mi (b j).i
    --> I : Integrable (fun x => Pj w ψ i x * Pj w ψ j x) volume
    refine ⟨I,?_⟩; split_ifs with e
    --> e : i = j  ⊢ ∫ (x : Fin (n + 1) → Space), (fun x => Pj w ψ i x * Pj w ψ j x) x = …
    · subst e; rw [←integral_const_mul]; refine slice_e i I (((b i).mi k.i).const_mul c) fun x => ?_
      --> hj : i ∈ s;  I : Integrable (fun x => Pj w ψ i x * Pj w ψ i x) volume;  x : Fin (n + 1) → Space
      --> ⊢ ∫ (y : Space), Pj w ψ i (update x i y) * Pj w ψ i (update x i y) = ∫ (y : Space), c * (Pj w ψ i (update x i y) * ψ (update x i y))
      rw [integral_const_mul,Pj_s,Pj_s]; /-> ⊢ (∫ (y : Space), w y * Pj w ψ i (update x i y)) * ∫ (y : Space), w y * ψ (update x i y) = c * ((∫ (y : Space), w y * ψ (update x i y)) * ∫ (y : Space), w y * ψ (update x i y)) -/ simp only [Pj_u,←mul_assoc,integral_mul_const,hc,sq]
    --> e : ¬i = j  ⊢ ∫ (x : Fin (n + 1) → Space), (fun x => Pj w ψ i x * Pj w ψ j x) x = 0
    have this (x : Fin (n+1) → Space) : ∫ y, w y*Pj w ψ j (update x i y)=0 := by
      let f (y z) := w y*w z*ψ (update (update x i y) j z)
      obtain ⟨C,hC⟩ := k.b
      --> C : ℝ;  hC : ∀ (x : Fin (n + 1) → Space), ‖ψ x‖ ≤ C
      have m := k.m
      --> m : Measurable ψ
      have J : Integrable (uncurry f) (volume.prod volume) := (h.i.mul_prod h.i).mul_bdd (Measurable.aestronglyMeasurable (by fun_prop)) (.of_forall fun _ => hC _)
      have a (y z) : f y z= -f z y := by
        have : update (update x i y) j z=update (update x i z) j y∘Equiv.swap i j := by ext1 l; simp only [comp,update_apply,Equiv.swap_apply_def]; clear * - e; /-> l : Fin (n + 1)  ⊢ (if l = j then z else if l = i then y else x l) = if (if l = i then j else if l = j then i else l) = j then y else if (if l = i then j else if l = j then i else l) = i then z else x (if l = i then j else if l = j then i else l) -/ grind
        simp only [f]; rw [this,p i hi j hj e]; /-> ⊢ w y * w z * -ψ (update (update x i z) j y) = -(w z * w y * ψ (update (update x i z) j y)) -/ ring
      have z : ∫ y, ∫ z, f y z= -∫ y, ∫ z, f y z := (integral_integral_swap J).trans (by simp only [←integral_neg,←a])
      have : ∫ y, w y*Pj w ψ j (update x i y)=w (x j)*∫ y, ∫ z, f y z := by
        simp only [Pj,f,←integral_const_mul,update_of_ne (Ne.symm e)]; congr! 4; /-> x✝¹ x✝ : Space  ⊢ w x✝¹ * (w (x j) * (w x✝ * ψ (update (update x i x✝¹) j x✝))) = w (x j) * (w x✝¹ * w x✝ * ψ (update (update x i x✝¹) j x✝)) -/ ring
      rw [this]; /-> ⊢ w (x j) * ∫ (y : Space) (z : Space), f y z = 0 -/ exact mul_eq_zero_of_right _ (by linarith)
    rw [slice i I]; simp only [Pj_s,this]; /-> ⊢ ∫ (z : Fin n → Space), 0 * ∫ (y : Space), w y * ψ (update (i.insertNth 0 z) i y) = 0 -/ simp
  set t := ∑ i∈s, ∫ x, Pj w ψ i x*ψ x with ht
  --> ⊢ t ≤ c
  have := (((HI.sum s fun i hi => HI.sum s (A i hi)).sub ((HI.sum s fun i _ => .of ((b i).mi k.i)).mul (2*t))).add ((HI.of k.sq).mul (t^2))).nn (fun x => by
    --> x : Fin (n + 1) → Space
    --> ⊢ 0 ≤ ∑ i ∈ s, ∑ i_1 ∈ s, Pj w ψ i x * Pj w ψ i_1 x - 2 * t * ∑ i ∈ s, Pj w ψ i x * ψ x + t ^ 2 * ψ x ^ 2
    simp only [←mul_sum,←sum_mul]; /-> ⊢ 0 ≤ (∑ i ∈ s, Pj w ψ i x) * ∑ i ∈ s, Pj w ψ i x - 2 * t * ((∑ i ∈ s, Pj w ψ i x) * ψ x) + t ^ 2 * ψ x ^ 2 -/ nlinarith [sq_nonneg (∑ i∈s, Pj w ψ i x-t*ψ x)])
  --> this : 0 ≤ ((∑ i ∈ s, ∑ i_1 ∈ s, if i = i_1 then c * ∫ (x : Fin (n + 1) → Space), Pj w ψ i x * ψ x else 0) - 2 * t * ∑ i ∈ s, ∫ (x : Fin (n + 1) → Space), Pj w ψ i x * ψ x) + t ^ 2 * ∫ (x : Fin (n + 1) → Space), ψ x ^ 2
  simp +contextual only [sum_ite_eq,if_true,o] at this
  --> this : 0 ≤ ((∑ x ∈ s, c * ∫ (x_1 : Fin (n + 1) → Space), Pj w ψ x x_1 * ψ x_1) - …) + t ^ 2 * 1
  rw [←mul_sum,←ht] at this
  --> this : 0 ≤ c * t - 2 * t * t + t ^ 2 * 1
  nlinarith
lemma bessel (h : BC w) (k : BC ψ) (p : Pauli 9 ψ) (o : ∫ x, ψ x^2=1) : ∑ i, ∫ x, Pj w ψ i x*ψ x≤2*∫ y, w y^2 := by
  rw [←sum_filter_add_sum_filter_not univ (fun i : Fin (n+1) => i.val<9),two_mul]
  --> ⊢ (∑ x with ↑x < 9, ∫ (x_1 : Fin (n + 1) → Space), Pj w ψ x x_1 * ψ x_1) + ∑ x with ¬↑x < 9, ∫ (x_1 : Fin (n + 1) → Space), Pj w ψ x x_1 * ψ x_1 ≤ (∫ (y : Space), w y ^ 2) + ∫ (y : Space), w y ^ 2
  apply add_le_add <;> exact bessel1 h k _ (fun i a j b e => p i j e (by simp only [mem_filter] at a b; tauto)) o
lemma int1 (c : Continuous ψ) (k : HasCompactSupport ψ) (i a) : Integrable fun x => 1/‖x i-a‖*ψ x^2 := by
  refine wint (g:=fun x => ∏ k, Ga 1 0 (x k)) c k ((prod1 (fun _ => Ga_i one_pos 0) i (Ga_v one_pos 0 a)).cg (fun x => ?_) rfl).1 (by fun_prop) fun x => prod_pos fun _ _ => Ga_p ..
  rw [←mul_prod_erase _ _ (mem_univ i)]; ring
lemma int2 {ψ : (Fin (n+2) → Space) → ℝ} (c : Continuous ψ) (k : HasCompactSupport ψ) : Integrable fun x => ee x*ψ x^2 := by
  simp only [ee,mul_assoc,sum_mul]
  --> ⊢ Integrable (fun x => 1 / 2 * ∑ x_1, ∑ i, 1 / ‖x x_1 - x i‖ * ψ x ^ 2) volume
  refine (integrable_finset_sum _ fun i _ => integrable_finset_sum _ fun j _ => ?_).const_mul _
  --> i : Fin (n + 2);  x✝¹ : i ∈ univ;  j : Fin (n + 2);  x✝ : j ∈ univ
  --> ⊢ Integrable (fun a => 1 / ‖a i - a j‖ * ψ a ^ 2) volume
  by_cases e : j=i
  --> e : j = i
  · simp [e]
  --> e : ¬j = i
  exact wint c k (prod2 (fun _ => Ga_i one_pos 0) e (Ga_e one_pos one_pos 0 0)).1 (by fun_prop) fun x => prod_pos fun _ _ => Ga_p ..
lemma lift {ι : Type} (s : Finset ι) {w : ι → Space → ℝ} {V : Space → ℝ} (b : ∀ a∈s, BC (w a))
    (h : ∀ u, ContDiff ℝ 1 u → HasCompactSupport u → ∃ e, HI (fun x => ∑ k, pd u k x^2/2-V x*u x^2) e ∧ 0≤ e+∑ a∈s, (∫ x, w a x*u x)^2)
    (c : ContDiff ℝ 1 ψ) (k : HasCompactSupport ψ) (p : Pauli 9 ψ) (o : ∫ x, ψ x^2=1) (I : ∀ i, Integrable fun x => V (x i)*ψ x^2) :
    ∃ e, HI (en (fun x => -∑ i, V (x i)) ψ) e ∧ 0≤ e+2*∑ a∈s, ∫ x, w a x^2 := by
  have B := BC.of c.continuous k
  --> B : BC ψ
  have K (v) : Integrable fun x => fderiv ℝ ψ x v^2/2 := (BC.of ((c.continuous_fderiv (by simp)).clm_apply continuous_const) (k.fderiv_apply ℝ v)).sq.div_const 2
  have A (i) := (HI.su fun k : Fin 3 => .of (K (Pi.single i (EuclideanSpace.single k 1)))).sub (.of (I i))
  --> A : ∀ (i : Fin (n + 1)), HI (fun x => ∑ i_1, (fderiv ℝ ψ x) (Pi.single i (EuclideanSpace.single i_1 1)) ^ 2 / 2 - V (x i) * ψ x ^ 2) ((∑ i_1, ∫ (x : Fin (n + 1) → Space), (fderiv ℝ ψ x) (Pi.single i (EuclideanSpace.single i_1 1)) ^ 2 / 2) - ∫ (x : Fin (n + 1) → Space), V (x i) * ψ x ^ 2)
  refine ⟨_,(HI.su A).cg (fun x => by simp only [en,kinetic,sum_sub_distrib,←sum_mul,mul_one]; ring) rfl,?_⟩
  --> ⊢ 0 ≤ ∑ i, ((∑ i_1, ∫ (x : Fin (n + 1) → Space), (fderiv ℝ ψ x) (Pi.single i (EuclideanSpace.single i_1 1)) ^ 2 / 2) - ∫ (x : Fin (n + 1) → Space), V (x i) * ψ x ^ 2) + …
  rw [mul_sum]
  --> ⊢ 0 ≤ … + ∑ i ∈ s, 2 * ∫ (x : Space), w i x ^ 2
  refine le_trans ?_ (add_le_add le_rfl (sum_le_sum fun a ha => bessel (b a ha) B p o))
  --> ⊢ 0 ≤ … + ∑ i ∈ s, ∑ i_1, ∫ (x : Fin (n + 1) → Space), Pj (w i) ψ i_1 x * ψ x
  rw [sum_comm (s:=s),←sum_add_distrib]
  --> ⊢ 0 ≤ ∑ x, (((∑ i, ∫ (x_1 : Fin (n + 1) → Space), (fderiv ℝ ψ x_1) (Pi.single x (EuclideanSpace.single i 1)) ^ 2 / 2) - ∫ (x_1 : Fin (n + 1) → Space), V (x_1 x) * ψ x_1 ^ 2) + ∑ x_1 ∈ s, ∫ (x_2 : Fin (n + 1) → Space), Pj (w x_1) ψ x x_2 * ψ x_2)
  refine sum_nonneg fun i _ => ?_
  --> i : Fin (n + 1);  x✝ : i ∈ univ
  --> ⊢ 0 ≤ ((∑ i_1, ∫ (x : Fin (n + 1) → Space), (fderiv ℝ ψ x) (Pi.single i (EuclideanSpace.single i_1 1)) ^ 2 / 2) - ∫ (x : Fin (n + 1) → Space), V (x i) * ψ x ^ 2) + ∑ x ∈ s, ∫ (x_1 : Fin (n + 1) → Space), Pj (w x) ψ i x_1 * ψ x_1
  have J := (A i).add (HI.sum s fun a ha => .of ((Pj_b (b a ha) B i).mi B.i))
  --> J : HI (fun x => ∑ i_1, (fderiv ℝ ψ x) (Pi.single i (EuclideanSpace.single i_1 1)) ^ 2 / 2 - V (x i) * ψ x ^ 2 + ∑ i_1 ∈ s, Pj (w i_1) ψ i x * ψ x) (((∑ i_1, ∫ (x : Fin (n + 1) → Space), (fderiv ℝ ψ x) (Pi.single i (EuclideanSpace.single i_1 1)) ^ 2 / 2) - ∫ (x : Fin (n + 1) → Space), V (x i) * ψ x ^ 2) + ∑ i_1 ∈ s, ∫ (x : Fin (n + 1) → Space), Pj (w i_1) ψ i x * ψ x)
  rw [←J.2,slice i J.1]; refine integral_nonneg fun z => ?_
  --> z : Fin n → Space
  --> ⊢ 0 z ≤ ∫ (y : Space), ∑ i_1, (fderiv ℝ ψ (update (i.insertNth 0 z) i y)) … ^ 2 / 2 - V (update (i.insertNth 0 z) i y i) * ψ (update (i.insertNth 0 z) i y) ^ 2 + ∑ i_1 ∈ s, Pj (w i_1) ψ i (update (i.insertNth 0 z) i y) * ψ (update (i.insertNth 0 z) i y)
  generalize Fin.insertNth (α:=fun _ => Space) i 0 z=x
  --> x : Fin (n + 1) → Space
  --> ⊢ 0 z ≤ ∫ (y : Space), ∑ i_1, (fderiv ℝ ψ (update x i y)) … ^ 2 / 2 - V (update x i y i) * ψ (update x i y) ^ 2 + ∑ i_1 ∈ s, Pj (w i_1) ψ i (update x i y) * ψ (update x i y)
  have uc : ContDiff ℝ 1 fun y => ψ (update x i y) := c.comp (contDiff_update 1 x i)
  have uk : HasCompactSupport fun y => ψ (update x i y) := k.comp_isClosedEmbedding (isClosedEmbedding_update x i)
  obtain ⟨e,he,l⟩ := h _ uc uk
  --> e : ℝ
  --> he : HI (fun x_1 => ∑ k, pd (fun y => ψ (update x i y)) k x_1 ^ 2 / 2 - V x_1 * ψ (update x i x_1) ^ 2) e
  --> l : 0 ≤ e + ∑ a ∈ s, (∫ (x_1 : Space), w a x_1 * ψ (update x i x_1)) ^ 2
  refine l.trans_eq (HI.add (he.cg (fun y => ?_) rfl) (HI.sum s fun a ha => ((HI.of ((b a ha).mi (BC.of uc.continuous uk).i)).mul _).cg (fun y => ?_) (sq _))).2.symm
  --> y : Space  ⊢ … = ∑ k, pd (fun y => ψ (update x i y)) k y ^ 2 / 2 - V y * ψ (update x i y) ^ 2
  · have : HasFDerivAt (fun y => ψ (update x i y)) _ y := (c.differentiable (by simp) _).hasFDerivAt.comp y (hasFDerivAt_update (𝕜:=ℝ) x y)
    --> this : HasFDerivAt (fun y => ψ (update x i y)) (fderiv ℝ ψ (update x i y) ∘SL ContinuousLinearMap.pi (Pi.single i (ContinuousLinearMap.id ℝ Space))) y
    simp only [pd,this.fderiv,ContinuousLinearMap.comp_apply,update_self]; congr! 5
    --> x✝ : Fin 3;  a✝ : x✝ ∈ univ
    --> ⊢ Pi.single i (EuclideanSpace.single x✝ 1) = (ContinuousLinearMap.pi (Pi.single i (ContinuousLinearMap.id ℝ Space))) (EuclideanSpace.single x✝ 1)
    ext1 j; by_cases e : j=i
    --> he : HI (fun x_1 => ∑ k, pd (fun y => ψ (update x i y)) k x_1 ^ 2 / 2 - V x_1 * ψ (update x i x_1) ^ 2) e✝
    --> l : 0 ≤ e✝ + ∑ a ∈ s, (∫ (x_1 : Space), w a x_1 * ψ (update x i x_1)) ^ 2;  j : Fin (n + 1)
    --> e : j = i  ⊢ Pi.single i (EuclideanSpace.single x✝ 1) j = … (EuclideanSpace.single x✝ 1) j
    · subst e; simp
    --> he : HI (fun x_1 => ∑ k, pd (fun y => ψ (update x i y)) k x_1 ^ 2 / 2 - V x_1 * ψ (update x i x_1) ^ 2) e✝
    --> l : 0 ≤ e✝ + ∑ a ∈ s, (∫ (x_1 : Space), w a x_1 * ψ (update x i x_1)) ^ 2;  j : Fin (n + 1)
    --> e : ¬j = i  ⊢ Pi.single i (EuclideanSpace.single x✝ 1) j = … (EuclideanSpace.single x✝ 1) j
    · simp [e]
  --> a : ι;  ha : a ∈ s;  y : Space
  --> ⊢ Pj (w a) ψ i (update x i y) * ψ (update x i y) = (∫ (x_1 : Space), w a x_1 * ψ (update x i x_1)) * (w a y * ψ (update x i y))
  · rw [Pj_u]; /-> ⊢ (w a y * ∫ (y : Space), w a y * ψ (update x i y)) * ψ (update x i y) = … -/ ring
end
lemma pd_b {u} (c : ContDiff ℝ 1 u) (s : HasCompactSupport u) (k) : BC (pd u k) := BC.of ((c.continuous_fderiv (by simp)).clm_apply continuous_const) (s.fderiv_apply ℝ _)
open Filter in
lemma hardy {u} (c : ContDiff ℝ 1 u) (s : HasCompactSupport u) (a : Space) : (Integrable fun x => u x^2/‖x-a‖^2) ∧ ∫ x, u x^2/‖x-a‖^2≤4*∑ k, ∫ x, pd u k x^2 := by
  have uc := c.continuous; have ud := c.differentiable (by simp)
  --> uc : Continuous u;  ud : Differentiable ℝ u
  have s2 : HasCompactSupport fun x => u x^2 := s.comp_left (g:=fun t : ℝ => t^2) (by simp)
  have I : Integrable fun x => u x^2/‖x-a‖^2 := by
    have : LocallyIntegrable (fun x : Space => (‖x‖^2)⁻¹) := locallyIntegrable_of_norm_le_rpow (C:=1) (α:=2) (by simp) (by norm_num) (.of_forall fun x => by simp [rpow_neg]) (Measurable.aestronglyMeasurable (by fun_prop))
    simpa [div_eq_mul_inv] using (this.integrable_smul_left_of_hasCompactSupport (g:=fun x => u (x+a)^2) (by fun_prop) (s2.comp_homeomorph (Homeomorph.addRight a))).comp_sub_right a
  refine ⟨I,?_⟩
  --> ⊢ ∫ (x : Space), u x ^ 2 / ‖x - a‖ ^ 2 ≤ 4 * ∑ k, ∫ (x : Space), pd u k x ^ 2
  have N : ∀ᵐ x : Space, 0<‖x-a‖^2 := (Measure.ae_ne volume a).mono fun x h => pow_pos (norm_sub_pos_iff.2 h) 2
  have L : Tendsto (fun e : ℝ => ∫ x, u x^2/(‖x-a‖^2+e)) (nhdsWithin 0 (Set.Ioi 0)) (nhds (∫ x, u x^2/‖x-a‖^2)) := by
    refine tendsto_integral_filter_of_dominated_convergence _ (.of_forall fun e => Measurable.aestronglyMeasurable (by fun_prop)) ?_ I (N.mono fun x h => ?_)
    --> ⊢ ∀ᶠ (n : ℝ) in nhdsWithin 0 (Set.Ioi 0), ∀ᵐ (a_1 : Space), ‖u a_1 ^ 2 / (‖a_1 - a‖ ^ 2 + n)‖ ≤ u a_1 ^ 2 / ‖a_1 - a‖ ^ 2
    · filter_upwards [self_mem_nhdsWithin] with e (he : 0< e); filter_upwards [N] with x h
      --> e : ℝ;  he : 0 < e;  x : Space;  h : 0 < ‖x - a‖ ^ 2
      --> ⊢ ‖u x ^ 2 / (‖x - a‖ ^ 2 + e)‖ ≤ u x ^ 2 / ‖x - a‖ ^ 2
      rw [norm_of_nonneg (by positivity)]; gcongr; /-> ⊢ ‖x - a‖ ^ 2 ≤ ‖x - a‖ ^ 2 + e -/ linarith
    --> x : Space;  h : 0 < ‖x - a‖ ^ 2
    --> ⊢ Tendsto (fun n => u x ^ 2 / (‖x - a‖ ^ 2 + n)) (nhdsWithin 0 (Set.Ioi 0)) (nhds (u x ^ 2 / ‖x - a‖ ^ 2))
    · exact tendsto_const_nhds.div (((continuous_const.add continuous_id).tendsto' 0 _ (add_zero _)).mono_left nhdsWithin_le_nhds) h.ne'
  refine le_of_tendsto L ?_
  --> ⊢ ∀ᶠ (c : ℝ) in nhdsWithin 0 (Set.Ioi 0), ∫ (x : Space), u x ^ 2 / (‖x - a‖ ^ 2 + c) ≤ …
  filter_upwards [self_mem_nhdsWithin] with e (he : 0< e)
  --> e : ℝ;  he : 0 < e
  --> ⊢ ∫ (x : Space), u x ^ 2 / (‖x - a‖ ^ 2 + e) ≤ 4 * ∑ k, ∫ (x : Space), pd u k x ^ 2
  let g (x : Space) := (‖x-a‖^2+e)⁻¹
  have gc : ContDiff ℝ 1 g := (((contDiff_id.sub contDiff_const).norm_sq ℝ).add contDiff_const).inv fun x => by positivity
  have gd := gc.differentiable (by simp)
  --> gd : Differentiable ℝ g
  have D (k x) : pd g k x= -2*(x k-a k)*g x^2 := by
    have : HasFDerivAt g _ x := (hasDerivAt_inv (by positivity)).comp_hasFDerivAt x (((hasFDerivAt_id (𝕜:=ℝ) x).sub_const a).norm_sq.add_const e)
    --> this : HasFDerivAt g (-((‖x - a‖ ^ 2 + e) ^ 2)⁻¹ • 2 • (innerSL ℝ) (id x - a) ∘SL ContinuousLinearMap.id ℝ Space) x
    rw [pd,this.fderiv]; simp [g,EuclideanSpace.inner_single_right]; /-> ⊢ ((‖x - a‖ ^ 2 + e) ^ 2)⁻¹ * (2 * (x.ofLp k - a.ofLp k)) = 2 * (x.ofLp k - a.ofLp k) * ((‖x - a‖ ^ 2 + e) ^ 2)⁻¹ -/ ring
  have Z (k) : HI (pd (fun x => u x*(u x*((x k-a k)*g x))) k) 0 :=
    pd_0 (f:=fun x => u x*(u x*((x k-a k)*g x))) (by fun_prop) (BC.of (by fun_prop) s.mul_right).i (pd_b (u:=fun x => u x*(u x*((x k-a k)*g x))) (by fun_prop) s.mul_right k).i fun _ => rfl
  have J : Integrable fun x => u x^2*g x := (BC.of (by fun_prop) s2.mul_right).i
  refine ((HI.of J).le (((HI.su fun k => .of (pd_b c s k).sq).mul 4).add ((HI.su Z).mul 2)) fun x => ?_).trans (by simp)
  --> x : Space
  --> ⊢ u x ^ 2 * g x ≤ 4 * ∑ i, pd u i x ^ 2 + 2 * ∑ i, pd (fun x => u x * (u x * ((x.ofLp i - a.ofLp i) * g x))) i x
  simp (disch:=fun_prop) only [pd_m,D,pd_x,Fin.sum_univ_three]
  have g0 : 0≤ u x^2*g x := by positivity
  have g1 : ‖x-a‖^2*g x≤1 := (div_le_one (by positivity)).2 (by linarith)
  simp only [nsq,PiLp.sub_apply] at g1
  --> g1 : ((x.ofLp 0 - a.ofLp 0) ^ 2 + (x.ofLp 1 - a.ofLp 1) ^ 2 + (x.ofLp 2 - a.ofLp 2) ^ 2) * g x ≤ 1
  --> ⊢ (long)
  have q (k) := sq_nonneg (2*pd u k x+u x*g x*(x k-a k))
  --> q : ∀ (k : Fin 3), 0 ≤ (2 * pd u k x + u x * g x * (x.ofLp k - a.ofLp k)) ^ 2  ⊢ (long)
  linarith [q 0,q 1,q 2,mul_le_mul_of_nonneg_left g1 g0]

structure Cl where
  (a b cp cm p : ℝ)
  w : ℝ → ℝ
  ab : a< b
  wc : Continuous w
  w0 : ∀ x∈Set.Icc a b, 0≤ w x
  w1 : ∫ x in a..b, w x=1
attribute [fun_prop] Cl.wc
def II (a b : ℝ) (f : ℝ → ℝ) := ∫ x in a..b, f x
@[fun_prop] lemma II_c {X : Type} [TopologicalSpace X] (a b) {f : X → ℝ → ℝ} (h : Continuous fun p : X×ℝ => f p.1 p.2) : Continuous fun x => II a b (fun y => f x y) := intervalIntegral.continuous_parametric_intervalIntegral_of_continuous' h a b
def Av (c : Cl) (f : ℝ → ℝ) := II c.a c.b fun x => c.w x*f x
@[fun_prop] lemma Av_c {X : Type} [TopologicalSpace X] (c) {f : X → ℝ → ℝ} (h : Continuous fun p : X×ℝ => f p.1 p.2) : Continuous fun x => Av c (fun y => f x y) := II_c _ _ ((c.wc.comp continuous_snd).mul h)
section
variable {a b : ℝ} {c d : Cl} {f g : ℝ → ℝ}
lemma II_add (h : Continuous f) (k : Continuous g) : II a b (fun x => f x+g x)=II a b f+II a b g := intervalIntegral.integral_add (h.intervalIntegrable ..) (k.intervalIntegrable ..)
lemma II_sub (h : Continuous f) (k : Continuous g) : II a b (fun x => f x-g x)=II a b f-II a b g := intervalIntegral.integral_sub (h.intervalIntegrable ..) (k.intervalIntegrable ..)
lemma II_mul (t : ℝ) : II a b (fun x => t*f x)=t*II a b f := intervalIntegral.integral_const_mul ..
lemma II_le (l : a≤ b) (e : ∀ x∈Set.Icc a b, f x≤ g x) (h : Continuous f := by fun_prop) (k : Continuous g := by fun_prop) : II a b f≤ II a b g := intervalIntegral.integral_mono_on l (h.intervalIntegrable ..) (k.intervalIntegrable ..) e
lemma II_d (e : ∀ x, HasDerivAt f (g x) x) (a b) (k : Continuous g := by fun_prop) : II a b g=f b-f a := intervalIntegral.integral_eq_sub_of_hasDerivAt (fun x _ => e x) (k.intervalIntegrable ..)
lemma II_sw {p q} {f : ℝ → ℝ → ℝ} (l : a≤ b) (m : p≤ q) (h : Continuous fun p : ℝ×ℝ => f p.1 p.2) : II a b (fun x => II p q (fun y => f x y))=II p q fun y => II a b (f · y) := by
  simp only [II,intervalIntegral.integral_of_le l,intervalIntegral.integral_of_le m]
  --> ⊢ ∫ (x : ℝ) in Set.Ioc a b, ∫ (x_1 : ℝ) in Set.Ioc p q, f x x_1 ∂volume ∂volume = ∫ (x : ℝ) in Set.Ioc p q, ∫ (x_1 : ℝ) in Set.Ioc a b, f x_1 x ∂volume ∂volume
  apply integral_integral_swap; rw [Measure.prod_restrict]
  --> ⊢ Integrable (uncurry f) ((volume.prod volume).restrict (Set.Ioc a b ×ˢ Set.Ioc p q))
  exact (h.continuousOn.integrableOn_compact (isCompact_Icc.prod isCompact_Icc)).mono_set (Set.prod_mono Set.Ioc_subset_Icc_self Set.Ioc_subset_Icc_self)
lemma II_poly (p q r s : ℝ) (h : ∀ x, f x=p+q*x^1+r*x^2+s*x^3) : II a b f=p*(b-a)+q*(b^2-a^2)/2+r*(b^3-a^3)/3+s*(b^4-a^4)/4 := by
  rw [funext h]; simp (disch:=fun_prop) only [II_add,II_mul]; simp [II]; /-> ⊢ (b - a) * p + q * ((b ^ 2 - a ^ 2) / 2) + r * ((b ^ 3 - a ^ 3) / (2 + 1)) + s * ((b ^ 4 - a ^ 4) / (3 + 1)) = … -/ ring
lemma Av_add (h : Continuous f) (k : Continuous g) : Av c (fun x => f x+g x)=Av c f+Av c g := by simp (disch:=fun_prop) only [Av,mul_add,II_add]
lemma Av_sub (h : Continuous f) (k : Continuous g) : Av c (fun x => f x-g x)=Av c f-Av c g := by simp (disch:=fun_prop) only [Av,mul_sub,II_sub]
lemma Av_mul (t : ℝ) : Av c (fun x => t*f x)=t*Av c f := by simp only [Av,mul_left_comm _ t,II_mul]
lemma Av_k (t : ℝ) : Av c (fun _ => t)=t := by simp [Av,II,c.w1]
lemma Av_le (c : Cl) (e : ∀ x∈Set.Icc c.a c.b, f x≤ g x) (h : Continuous f := by fun_prop) (k : Continuous g := by fun_prop) : Av c f≤ Av c g := II_le c.ab.le fun x hx => mul_le_mul_of_nonneg_left (e x hx) (c.w0 x hx)
macro "avs" "at" h:ident : tactic => `(tactic| simp (disch:=fun_prop) only [Av_add,Av_sub,Av_mul,Av_k,II_add,II_sub,II_mul] at $h:ident)
lemma Av_var (c : Cl) (h : Continuous f) (t : ℝ) : Av c (fun x => (f x-t)^2)=Av c (f ·^2)-2*t*Av c f+t^2 := by
  have : Av c (fun x => (f x-t)^2)=Av c (fun x => f x^2-2*t*f x+t^2) := by congr! 2; /-> ⊢ (f x✝ - t) ^ 2 = f x✝ ^ 2 - 2 * t * f x✝ + t ^ 2 -/ ring
  avs at this; /-> this : (Av c fun x => (f x - t) ^ 2) = (Av c fun x => f x ^ 2) - 2 * t * Av c f + t ^ 2 -/ exact this
lemma Av_sq (c : Cl) (h : Continuous f) : Av c f^2≤ Av c (f ·^2) := by
  have := Av_le c (fun x _ => sq_nonneg (f x-Av c f))
  --> this : (Av c fun x => 0) ≤ Av c fun x => (f x - Av c f) ^ 2
  rw [Av_k,Av_var c h] at this; /-> this : 0 ≤ (Av c fun x => f x ^ 2) - 2 * Av c f * Av c f + Av c f ^ 2 -/ linarith
lemma Av_d (c : Cl) {f g : ℝ → ℝ → ℝ} (e : ∀ y x, HasDerivAt (f · y) (g x y) x) (h : ∀ x, Continuous (f x)) (k : Continuous fun p : ℝ×ℝ => g p.1 p.2) (x) : HasDerivAt (fun x => Av c (f x)) (Av c (g x)) x := by
  refine (((Av_c c k).integral_hasStrictDerivAt (x-1) x).hasDerivAt.add_const (Av c (f (x-1)))).congr_of_eventuallyEq ?_
  --> ⊢ (fun x => Av c (f x)) =ᶠ[nhds x] fun x_1 => (∫ (x : ℝ) in x - 1..x_1, Av c fun y => g x y) + Av c (f (x - 1))
  filter_upwards [eventually_gt_nhds (sub_one_lt x)] with t ht
  --> t : ℝ;  ht : x - 1 < t
  --> ⊢ Av c (f t) = (∫ (x : ℝ) in x - 1..t, Av c fun y => g x y) + Av c (f (x - 1))
  rw [←sub_eq_iff_eq_add,←Av_sub (h _) (h _)]
  --> ⊢ (Av c fun x_1 => f t x_1 - f (x - 1) x_1) = ∫ (x : ℝ) in x - 1..t, Av c fun y => g x y
  refine Eq.trans ?_ (II_sw (f:=fun x y => c.w y*g x y) ht.le c.ab.le (by fun_prop)).symm
  --> ⊢ (Av c fun x_1 => f t x_1 - f (x - 1) x_1) = II c.a c.b fun y => II (x - 1) t fun x => c.w y * g x y
  unfold Av; congr! 2 with y; /-> y : ℝ  ⊢ c.w y * (fun x_1 => f t x_1 - f (x - 1) x_1) y = II (x - 1) t fun x => c.w y * g x y -/ rw [II_mul,II_d (e y) _ _]
def Cl.Ok (c : Cl) := ∀ f g : ℝ → ℝ, Continuous f → Continuous g → (∀ x, HasDerivAt f (g x) x) →
  c.cp*(f c.b-Av c f)^2+c.cm*(f c.a-Av c f)^2≤ Av c (g ·^2) ∧ Av c (f ·^2)-Av c f^2≤ c.p*Av c (g ·^2)
lemma wcs {W k w : ℝ → ℝ} {t} (l : a≤ b) (_ : Continuous W) (_ : Continuous k) (_ : Continuous w) (_ : Continuous g) (t0 : 0≤ t) (k1 : II a b k=1)
    (h : ∀ x∈Set.Icc a b, 0≤ w x ∧ 0≤ W x ∧ 0≤ k x ∧ t*W x≤ w x*k x) : t*II a b (fun x => W x*g x)^2≤ II a b fun x => W x*(w x*g x^2) := by
  set D := II a b (fun x => W x*g x) with e
  --> ⊢ t * D ^ 2 ≤ II a b fun x => W x * (w x * g x ^ 2)
  have := II_le (f:=fun x => 2*t*D*(W x*g x)-t*D^2*k x) (g:=fun x => W x*(w x*g x^2)) l fun x hx => by
    --> x : ℝ;  hx : x ∈ Set.Icc a b  ⊢ 2 * t * D * (W x * g x) - t * D ^ 2 * k x ≤ W x * (w x * g x ^ 2)
    obtain ⟨p,q,r,s⟩ := h x hx
    --> p : 0 ≤ w x;  q : 0 ≤ W x;  r : 0 ≤ k x;  s : t * W x ≤ w x * k x
    rcases p.eq_or_lt with p|p
    --> p : 0 = w x
    · rw [←p] at s ⊢
      --> s : t * W x ≤ 0 * k x  ⊢ 2 * t * D * (W x * g x) - t * D ^ 2 * k x ≤ W x * (0 * g x ^ 2)
      have z : t*W x=0 := by nlinarith
      have : 0≤ t*D^2*k x := by positivity
      linear_combination this+2*D*g x*z
    --> p : 0 < w x
    · apply le_of_mul_le_mul_left _ p
      --> ⊢ w x * (2 * t * D * (W x * g x) - t * D ^ 2 * k x) ≤ w x * (W x * (w x * g x ^ 2))
      linarith [mul_nonneg q (sq_nonneg (w x*g x-t*D)),mul_le_mul_of_nonneg_left s (mul_nonneg t0 (sq_nonneg D))]
  --> this : (II a b fun x => 2 * t * D * (W x * g x) - t * D ^ 2 * k x) ≤ II a b fun x => W x * (w x * g x ^ 2)
  avs at this; rw [k1,←e] at this; /-> this : 2 * t * D * D - t * D ^ 2 * 1 ≤ II a b fun x => W x * (w x * g x ^ 2) -/ linarith
lemma Cl.ok (c : Cl) (W k l τ : ℝ → ℝ) (m : ℝ) (dW : ∀ x, HasDerivAt W (c.w x) x) (dτ : ∀ x, HasDerivAt τ (c.w x*(m-x)) x) (kc : Continuous k) (lc : Continuous l)
    (e : W c.a=0 ∧ W c.b=1 ∧ τ c.a=0 ∧ τ c.b=0) (k1 : II c.a c.b k=1) (l1 : II c.a c.b l=1) (p0 : 0≤ c.cp) (m0 : 0≤ c.cm)
    (h : ∀ x∈Set.Icc c.a c.b, (0≤ W x ∧ 0≤ k x ∧ c.cp*W x≤ c.w x*k x) ∧ (0≤1-W x ∧ 0≤ l x ∧ c.cm*(1-W x)≤ c.w x*l x) ∧ τ x≤ c.p*c.w x) : c.Ok := by
  intro f g fc gc d
  --> f g : ℝ → ℝ;  fc : Continuous f;  gc : Continuous g;  d : ∀ (x : ℝ), HasDerivAt f (g x) x
  --> ⊢ (c.cp * (f c.b - Av c f) ^ 2 + c.cm * (f c.a - Av c f) ^ 2 ≤ Av c fun x => g x ^ 2) ∧ (Av c fun x => f x ^ 2) - Av c f ^ 2 ≤ c.p * Av c fun x => g x ^ 2
  have Wc : Continuous W := continuous_iff_continuousAt.2 fun x => (dW x).continuousAt
  have τc : Continuous τ := continuous_iff_continuousAt.2 fun x => (dτ x).continuousAt
  constructor
  --> ⊢ c.cp * (f c.b - Av c f) ^ 2 + c.cm * (f c.a - Av c f) ^ 2 ≤ Av c fun x => g x ^ 2
  · have A := wcs c.ab.le Wc kc c.wc gc p0 k1 fun x hx => ⟨c.w0 x hx,(h x hx).1⟩
    --> A : c.cp * (II c.a c.b fun x => W x * g x) ^ 2 ≤ II c.a c.b fun x => W x * (c.w x * g x ^ 2)
    have B := wcs (W:=fun x => 1-W x) c.ab.le (by fun_prop) lc c.wc gc m0 l1 fun x hx => ⟨c.w0 x hx,(h x hx).2.1⟩
    --> B : c.cm * (II c.a c.b fun x => (1 - W x) * g x) ^ 2 ≤ II c.a c.b fun x => (1 - W x) * (c.w x * g x ^ 2)
    have C := II_d (fun x => (dW x).fun_mul (d x)) c.a c.b
    --> C : (II c.a c.b fun x => c.w x * f x + W x * g x) = W c.b * f c.b - W c.a * f c.a
    simp only [sub_mul,one_mul] at B; avs at B; avs at C
    --> B : c.cm * (II c.a c.b g - II c.a c.b fun x => W x * g x) ^ 2 ≤ (II c.a c.b fun x => c.w x * g x ^ 2) - II c.a c.b fun x => W x * (c.w x * g x ^ 2)
    --> C : ((II c.a c.b fun x => c.w x * f x) + II c.a c.b fun x => W x * g x) = W c.b * f c.b - W c.a * f c.a
    rw [e.1,e.2.1] at C
    --> C : ((II c.a c.b fun x => c.w x * f x) + II c.a c.b fun x => W x * g x) = 1 * f c.b - 0 * f c.a
    rw [eq_sub_of_add_eq' C] at A B; rw [II_d d _ _] at B; unfold Av; /-> A : c.cp * (1 * f c.b - 0 * f c.a - II c.a c.b fun x => c.w x * f x) ^ 2 ≤ …;  B : c.cm * (f c.b - f c.a - (1 * f c.b - 0 * f c.a - II c.a c.b fun x => c.w x * f x)) ^ 2 ≤ …  ⊢ c.cp * (f c.b - II c.a c.b fun x => c.w x * f x) ^ 2 + c.cm * (f c.a - II c.a c.b fun x => c.w x * f x) ^ 2 ≤ II c.a c.b fun x => c.w x * (fun x => g x ^ 2) x -/ linarith
  --> ⊢ (Av c fun x => f x ^ 2) - Av c f ^ 2 ≤ c.p * Av c fun x => g x ^ 2
  let E (x) := ∫ y in m..x, g y^2
  have dE (x) : HasDerivAt E (g x^2) x := ((gc.pow 2).integral_hasStrictDerivAt m x).hasDerivAt
  have Ec : Continuous E := continuous_iff_continuousAt.2 fun x => (dE x).continuousAt
  have cs (a b) (l : a< b) : (f b-f a)^2≤(b-a)*II a b (g ·^2) := by
    have p := sub_pos.2 l
    --> p : 0 < b - a
    have := wcs (W:=fun _ => 1) (w:=fun _ => 1) (k:=fun _ => (b-a)⁻¹) (t:=(b-a)⁻¹) l.le (by fun_prop) (by fun_prop) (by fun_prop) gc (by positivity) (by simp [II,p.ne']) (by simp [l.le])
    --> this : (b - a)⁻¹ * (II a b fun x => 1 * g x) ^ 2 ≤ II a b fun x => 1 * (1 * g x ^ 2)
    simp only [one_mul] at this; /-> this : (b - a)⁻¹ * (II a b fun x => g x) ^ 2 ≤ II a b fun x => g x ^ 2 -/ rwa [II_d d _ _,inv_mul_le_iff₀ p] at this
  have A := Av_le c (f:=fun x => (f x-f m)^2+(m-x)*E x) (g:=fun _ => 0) fun x _ => by
    --> x : ℝ;  x✝ : x ∈ Set.Icc c.a c.b  ⊢ (f x - f m) ^ 2 + (m - x) * E x ≤ 0
    rcases lt_trichotomy x m with l|l|l
    --> lc : Continuous l✝;  l1 : II c.a c.b l✝ = 1
    --> h : ∀ x ∈ Set.Icc c.a c.b, … ∧ (0 ≤ 1 - W x ∧ 0 ≤ l✝ x ∧ c.cm * (1 - W x) ≤ c.w x * l✝ x) ∧ τ x ≤ c.p * c.w x
    --> l : x < m
    · have := cs _ _ l; rw [II,intervalIntegral.integral_symm] at this; simp only [E]; /-> this : (f m - f x) ^ 2 ≤ (m - x) * -∫ (x : ℝ) in m..x, g x ^ 2  ⊢ (f x - f m) ^ 2 + (m - x) * ∫ (y : ℝ) in m..x, g y ^ 2 ≤ 0 -/ linarith
    --> lc : Continuous l✝;  l1 : II c.a c.b l✝ = 1
    --> h : ∀ x ∈ Set.Icc c.a c.b, … ∧ (0 ≤ 1 - W x ∧ 0 ≤ l✝ x ∧ c.cm * (1 - W x) ≤ c.w x * l✝ x) ∧ τ x ≤ c.p * c.w x
    --> l : x = m
    · simp [l]
    --> lc : Continuous l✝;  l1 : II c.a c.b l✝ = 1
    --> h : ∀ x ∈ Set.Icc c.a c.b, … ∧ (0 ≤ 1 - W x ∧ 0 ≤ l✝ x ∧ c.cm * (1 - W x) ≤ c.w x * l✝ x) ∧ τ x ≤ c.p * c.w x
    --> l : m < x
    · have := cs _ _ l; rw [II] at this; simp only [E]; /-> this : (f x - f m) ^ 2 ≤ (x - m) * ∫ (x : ℝ) in m..x, g x ^ 2  ⊢ (f x - f m) ^ 2 + (m - x) * ∫ (y : ℝ) in m..x, g y ^ 2 ≤ 0 -/ linarith
  --> A : (Av c fun x => (f x - f m) ^ 2 + (m - x) * E x) ≤ Av c fun x => 0
  have C := II_d (fun x => (dτ x).fun_mul (dE x)) c.a c.b
  --> C : (II c.a c.b fun x => c.w x * (m - x) * E x + τ x * g x ^ 2) = τ c.b * E c.b - τ c.a * E c.a
  have B := II_le c.ab.le fun x hx => mul_le_mul_of_nonneg_right (h x hx).2.2 (sq_nonneg (g x))
  --> B : (II c.a c.b fun x => τ x * g x ^ 2) ≤ II c.a c.b fun x => c.p * c.w x * g x ^ 2
  simp only [mul_assoc,e] at B C; avs at A; avs at B; avs at C
  --> A : ((Av c fun x => (f x - f m) ^ 2) + Av c fun x => (m - x) * E x) ≤ 0
  --> B : (II c.a c.b fun x => τ x * g x ^ 2) ≤ c.p * II c.a c.b fun x => c.w x * g x ^ 2
  --> C : ((II c.a c.b fun x => c.w x * ((m - x) * E x)) + II c.a c.b fun x => τ x * g x ^ 2) = 0 * E c.b - 0 * E c.a
  rw [Av_var c fc] at A
  --> A : ((Av c fun x => f x ^ 2) - 2 * f m * Av c f + f m ^ 2 + Av c fun x => (m - x) * E x) ≤ 0
  have := sq_nonneg (Av c f-f m)
  --> this : 0 ≤ (Av c f - f m) ^ 2
  unfold Av at *; /-> A : (((II c.a c.b fun x => c.w x * (fun x => f x ^ 2) x) - 2 * f m * II c.a c.b fun x => c.w x * f x) + f m ^ 2 + II c.a c.b fun x => c.w x * (fun x => (m - x) * E x) x) ≤ 0;  this : 0 ≤ ((II c.a c.b fun x => c.w x * f x) - f m) ^ 2  ⊢ (II c.a c.b fun x => c.w x * (fun x => f x ^ 2) x) - (II c.a c.b fun x => c.w x * f x) ^ 2 ≤ c.p * II c.a c.b fun x => c.w x * (fun x => g x ^ 2) x -/ linarith
def zC (a b : ℝ) (h : a< b) : Cl := ⟨a,b,2/(b-a)^2,2/(b-a)^2,(b-a)^2/8,fun _ => 1/(b-a),h,by fun_prop,by simp [h.le],by simp [(sub_pos.2 h).ne']⟩
def rC (a b : ℝ) (h : 0≤ a ∧ a< b) : Cl := ⟨a,b,6*b/((b-a)^2*(2*b+a)),6*a/((b-a)^2*(2*a+b)),(b-a)^2/6,fun x => x/((b^2-a^2)/2),h.2,by fun_prop,fun x hx => div_nonneg (h.1.trans hx.1) (by nlinarith),by
  --> ⊢ ∫ (x : ℝ) in a..b, x / ((b ^ 2 - a ^ 2) / 2) = 1
  rw [intervalIntegral.integral_div,integral_id,div_self]; /-> ⊢ (b ^ 2 - a ^ 2) / 2 ≠ 0 -/ nlinarith⟩
lemma zC_ok (h : a< b) : (zC a b h).Ok := by
  have p := sub_pos.2 h
  --> p : 0 < b - a
  apply Cl.ok _ (fun x => (x-a)/(b-a)) (fun x => 2/(b-a)^2*(x-a)) (fun x => 2/(b-a)^2*(b-x)) (fun x => (x-a)*(b-x)/(2*(b-a))) ((a+b)/2) <;> try simp only [zC]
  --> ⊢ ∀ (x : ℝ), HasDerivAt (fun x => (x - a) / (b - a)) (1 / (b - a)) x
  · exact fun x => ((hasDerivAt_id' x).sub_const a).div_const _
  --> ⊢ ∀ (x : ℝ), HasDerivAt (fun x => (x - a) * (b - x) / (2 * (b - a))) (1 / (b - a) * ((a + b) / 2 - x)) x
  · exact fun x => ((((hasDerivAt_id' x).sub_const a).fun_mul ((hasDerivAt_id' x).const_sub b)).div_const _).congr_deriv (by field_simp; /-> x : ℝ  ⊢ b - x + -(x - a) = a + b - x * 2 -/ ring)
  --> ⊢ Continuous fun x => 2 / (b - a) ^ 2 * (x - a)
  · fun_prop
  --> ⊢ Continuous fun x => 2 / (b - a) ^ 2 * (b - x)
  · fun_prop
  --> ⊢ (a - a) / (b - a) = 0 ∧ (b - a) / (b - a) = 1 ∧ (a - a) * (b - a) / (2 * (b - a)) = 0 ∧ (b - a) * (b - b) / (2 * (b - a)) = 0
  · simp [p.ne']
  --> ⊢ (II a b fun x => 2 / (b - a) ^ 2 * (x - a)) = 1
  · rw [II_mul,II_poly (-a) 1 0 0 (fun x => by ring)]; field_simp; /-> ⊢ ((-(2 * a * (b - a)) + (b ^ 2 - a ^ 2)) * 3 + 2 * 0 * (b ^ 3 - a ^ 3)) * 4 + 2 * 0 * 3 * (b ^ 4 - a ^ 4) = (b - a) ^ 2 * 3 * 4 -/ ring
  --> ⊢ (II a b fun x => 2 / (b - a) ^ 2 * (b - x)) = 1
  · rw [II_mul,II_poly b (-1) 0 0 (fun x => by ring)]; field_simp; /-> ⊢ ((2 * b * (b - a) + -(b ^ 2 - a ^ 2)) * 3 + 2 * 0 * (b ^ 3 - a ^ 3)) * 4 + 2 * 0 * 3 * (b ^ 4 - a ^ 4) = (b - a) ^ 2 * 3 * 4 -/ ring
  --> ⊢ 0 ≤ 2 / (b - a) ^ 2
  · positivity
  --> ⊢ 0 ≤ 2 / (b - a) ^ 2
  · positivity
  --> ⊢ ∀ x ∈ Set.Icc a b, (0 ≤ (x - a) / (b - a) ∧ 0 ≤ 2 / (b - a) ^ 2 * (x - a) ∧ 2 / (b - a) ^ 2 * ((x - a) / (b - a)) ≤ 1 / (b - a) * (2 / (b - a) ^ 2 * (x - a))) ∧ (0 ≤ 1 - (x - a) / (b - a) ∧ 0 ≤ 2 / (b - a) ^ 2 * (b - x) ∧ 2 / (b - a) ^ 2 * (1 - (x - a) / (b - a)) ≤ 1 / (b - a) * (2 / (b - a) ^ 2 * (b - x))) ∧ (x - a) * (b - x) / (2 * (b - a)) ≤ (b - a) ^ 2 / 8 * (1 / (b - a))
  intro x hx
  --> x : ℝ;  hx : x ∈ Set.Icc a b
  have := sub_nonneg.2 hx.1; have := sub_nonneg.2 hx.2
  --> this✝ : 0 ≤ x - a;  this : 0 ≤ b - x
  rw [show 1-(x-a)/(b-a)=(b-x)/(b-a) by field_simp; /-> ⊢ b - a - (x - a) = b - x -/ ring]
  --> ⊢ … ∧ (0 ≤ (b - x) / (b - a) ∧ 0 ≤ 2 / (b - a) ^ 2 * (b - x) ∧ 2 / (b - a) ^ 2 * ((b - x) / (b - a)) ≤ …) ∧ …
  refine ⟨⟨by positivity,by positivity,le_of_eq (by ring)⟩,⟨by positivity,by positivity,le_of_eq (by ring)⟩,?_⟩
  --> ⊢ (x - a) * (b - x) / (2 * (b - a)) ≤ (b - a) ^ 2 / 8 * (1 / (b - a))
  field_simp; /-> ⊢ (x - a) * (b - x) * 8 ≤ 2 * (b - a) ^ 2 -/ linarith [sq_nonneg (2*x-a-b)]
lemma rC_ok (h : 0≤ a ∧ a< b) : (rC a b h).Ok := by
  have p := sub_pos.2 h.2; have a0 := h.1; have b0 := h.1.trans_lt h.2
  --> p : 0 < b - a;  a0 : 0 ≤ a;  b0 : 0 < b
  have q : 0< b^2-a^2 := by nlinarith
  apply Cl.ok _ (fun x => (x^2-a^2)/(b^2-a^2)) (fun x => 3/((b-a)^2*(2*b+a))*((x-a)*(b+a+(b-x)))) (fun x => 3/((b-a)^2*(2*a+b))*((b-x)*(2*a+(b-x)))) (fun x => (x-a)*(b-x)*(x+a*b/(a+b))/(3*((b^2-a^2)/2))) (2*(a^2+a*b+b^2)/(3*(a+b))) <;> try simp only [rC]
  --> ⊢ ∀ (x : ℝ), HasDerivAt (fun x => (x ^ 2 - a ^ 2) / (b ^ 2 - a ^ 2)) (x / ((b ^ 2 - a ^ 2) / 2)) x
  · exact fun x => (((hasDerivAt_pow 2 x).sub_const _).div_const _).congr_deriv (by norm_num; /-> x : ℝ  ⊢ 2 * x / (b ^ 2 - a ^ 2) = x / ((b ^ 2 - a ^ 2) / 2) -/ field_simp)
  --> ⊢ ∀ (x : ℝ), HasDerivAt (fun x => (x - a) * (b - x) * (x + a * b / (a + b)) / (3 * ((b ^ 2 - a ^ 2) / 2))) (x / ((b ^ 2 - a ^ 2) / 2) * (2 * (a ^ 2 + a * b + b ^ 2) / (3 * (a + b)) - x)) x
  · exact fun x => (((((hasDerivAt_id' x).sub_const a).fun_mul ((hasDerivAt_id' x).const_sub b)).fun_mul ((hasDerivAt_id' x).add_const _)).div_const _).congr_deriv (by field_simp; /-> x : ℝ  ⊢ (b - x + -(x - a)) * (x * (a + b) + b * a) + (b - x) * (x - a) * (a + b) = x * (2 * (a * (a + b) + b ^ 2) - x * (a + b) * 3) -/ ring)
  --> ⊢ Continuous fun x => 3 / ((b - a) ^ 2 * (2 * b + a)) * ((x - a) * (b + a + (b - x)))
  · fun_prop
  --> ⊢ Continuous fun x => 3 / ((b - a) ^ 2 * (2 * a + b)) * ((b - x) * (2 * a + (b - x)))
  · fun_prop
  --> ⊢ (a ^ 2 - a ^ 2) / (b ^ 2 - a ^ 2) = 0 ∧ (b ^ 2 - a ^ 2) / (b ^ 2 - a ^ 2) = 1 ∧ (a - a) * (b - a) * (a + a * b / (a + b)) / (3 * ((b ^ 2 - a ^ 2) / 2)) = 0 ∧ (b - a) * (b - b) * (b + a * b / (a + b)) / (3 * ((b ^ 2 - a ^ 2) / 2)) = 0
  · simp [q.ne']
  --> ⊢ (II a b fun x => 3 / ((b - a) ^ 2 * (2 * b + a)) * ((x - a) * (b + a + (b - x)))) = 1
  · rw [II_mul,II_poly (-a*(2*b+a)) (2*a+2*b) (-1) 0 (fun x => by ring)]; field_simp; /-> ⊢ (3 * (-(a * (b - a) * (b * 2 + a)) + (a + b) * (b ^ 2 - a ^ 2)) + -(b ^ 3 - a ^ 3)) * 4 + 3 * 0 * (b ^ 4 - a ^ 4) = (b - a) ^ 2 * (b * 2 + a) * 4 -/ ring
  --> ⊢ (II a b fun x => 3 / ((b - a) ^ 2 * (2 * a + b)) * ((b - x) * (2 * a + (b - x)))) = 1
  · rw [II_mul,II_poly (b*(2*a+b)) (-2*a-2*b) 1 0 (fun x => by ring)]; field_simp; /-> ⊢ (3 * (b * (b - a) * (a * 2 + b) + (-a - b) * (b ^ 2 - a ^ 2)) + (b ^ 3 - a ^ 3)) * 4 + 3 * 0 * (b ^ 4 - a ^ 4) = (b - a) ^ 2 * (a * 2 + b) * 4 -/ ring
  --> ⊢ 0 ≤ 6 * b / ((b - a) ^ 2 * (2 * b + a))
  · positivity
  --> ⊢ 0 ≤ 6 * a / ((b - a) ^ 2 * (2 * a + b))
  · positivity
  intro x hx
  --> x : ℝ;  hx : x ∈ Set.Icc a b  ⊢ (long)
  have s := sub_nonneg.2 hx.1; have t := sub_nonneg.2 hx.2; have x0 := a0.trans hx.1
  --> s : 0 ≤ x - a;  t : 0 ≤ b - x;  x0 : 0 ≤ x  ⊢ (long)
  rw [show 1-(x^2-a^2)/(b^2-a^2)=(b^2-x^2)/(b^2-a^2) by field_simp; /-> ⊢ b ^ 2 - a ^ 2 - (x ^ 2 - a ^ 2) = b ^ 2 - x ^ 2 -/ ring]
  refine ⟨⟨div_nonneg (by nlinarith) q.le,by positivity,?_⟩,⟨div_nonneg (by nlinarith) q.le,by positivity,?_⟩,?_⟩
  --> ⊢ 6 * b / ((b - a) ^ 2 * (2 * b + a)) * ((x ^ 2 - a ^ 2) / (b ^ 2 - a ^ 2)) ≤ x / ((b ^ 2 - a ^ 2) / 2) * (3 / ((b - a) ^ 2 * (2 * b + a)) * ((x - a) * (b + a + (b - x))))
  · field_simp; /-> ⊢ 6 * b * (x ^ 2 - a ^ 2) ≤ 2 * x * 3 * (x - a) * (b + a + (b - x)) -/ linarith [mul_nonneg t (sq_nonneg (x-a))]
  --> ⊢ 6 * a / ((b - a) ^ 2 * (2 * a + b)) * ((b ^ 2 - x ^ 2) / (b ^ 2 - a ^ 2)) ≤ x / ((b ^ 2 - a ^ 2) / 2) * (3 / ((b - a) ^ 2 * (2 * a + b)) * ((b - x) * (2 * a + (b - x))))
  · field_simp; /-> ⊢ 6 * a * (b ^ 2 - x ^ 2) ≤ 2 * x * 3 * (b - x) * (a * 2 + (b - x)) -/ linarith [mul_nonneg s (sq_nonneg (b-x))]
  --> ⊢ (x - a) * (b - x) * (x + a * b / (a + b)) / (3 * ((b ^ 2 - a ^ 2) / 2)) ≤ (b - a) ^ 2 / 6 * (x / ((b ^ 2 - a ^ 2) / 2))
  have A : a*b/(a+b)≤ x := by rw [div_le_iff₀ (by positivity)]; /-> ⊢ a * b ≤ x * (a + b) -/ nlinarith
  have B : (x-a)*(b-x)≤(b-a)^2/4 := by linarith [sq_nonneg (2*x-a-b)]
  calc _ ≤ (b-a)^2/4*(x+x)/(3*((b^2-a^2)/2)) := by gcongr
    _ = _ := by field_simp; /-> ⊢ x * (1 + 1) * 6 = 4 * x * 3 -/ ring
def AA (c d : Cl) (f : ℝ → ℝ → ℝ) := Av c fun x => Av d fun y => f x y
lemma Av_sw {f : ℝ → ℝ → ℝ} (h : Continuous fun p : ℝ×ℝ => f p.1 p.2) : AA c d f=AA d c fun y x => f x y := by
  simp only [AA,Av,←II_mul]; rw [II_sw c.ab.le d.ab.le (by fun_prop)]; /-> ⊢ (II d.a d.b fun y => II c.a c.b fun x => c.w x * (d.w y * f x y)) = II d.a d.b fun x => II c.a c.b fun x_1 => d.w x * (c.w x_1 * f x_1 x) -/ simp only [mul_left_comm]
lemma AA_le (c d : Cl) {f g : ℝ → ℝ → ℝ} (e : ∀ x∈Set.Icc c.a c.b, ∀ y∈Set.Icc d.a d.b, f x y≤ g x y) (h : Continuous fun p : ℝ×ℝ => f p.1 p.2 := by fun_prop) (k : Continuous fun p : ℝ×ℝ => g p.1 p.2 := by fun_prop) : AA c d f≤ AA c d g := Av_le c fun x hx => Av_le d (e x hx)
lemma cell2 (oc : c.Ok) (od : d.Ok) {u f g V : ℝ → ℝ → ℝ} {k S γ v : ℝ} (uc : Continuous fun p : ℝ×ℝ => u p.1 p.2) (fc : Continuous fun p : ℝ×ℝ => f p.1 p.2) (gc : Continuous fun p : ℝ×ℝ => g p.1 p.2) (Vc : Continuous fun p : ℝ×ℝ => V p.1 p.2)
    (df : ∀ y x, HasDerivAt (u · y) (f x y) x) (dg : ∀ x y, HasDerivAt (u x) (g x y) y) (S0 : 0≤ S) (g0 : 0<γ) (p0 : 0≤ c.p) (k1 : 0≤ k-S*c.p) (k2 : 0≤ k-S*d.p)
    (hV : ∀ x∈Set.Icc c.a c.b, ∀ y∈Set.Icc d.a d.b, v+V x y+γ≤ S) :
    (k-S*c.p)*(c.cp*(Av d (u c.b)-AA c d u)^2+c.cm*(Av d (u c.a)-AA c d u)^2)+(k-S*d.p)*(d.cp*(Av c (u · d.b)-AA c d u)^2+d.cm*(Av c (u · d.a)-AA c d u)^2)
    -(v+AA c d V+(AA c d (V · ·^2)-AA c d V^2)/γ)*AA c d u^2≤ k*(AA c d (f · ·^2)+AA c d (g · ·^2))-AA c d fun x y => (v+V x y)*u x y^2 := by
  have A := oc _ _ (Av_c d uc) (Av_c d fc) (Av_d d df (by fun_prop) fc)
  --> A : (c.cp * ((Av d fun y => u c.b y) - Av c fun x => Av d fun y => u x y) ^ 2 + c.cm * ((Av d fun y => u c.a y) - Av c fun x => Av d fun y => u x y) ^ 2 ≤ Av c fun x => (Av d fun y => f x y) ^ 2) ∧ (Av c fun x => (Av d fun y => u x y) ^ 2) - (Av c fun x => Av d fun y => u x y) ^ 2 ≤ c.p * Av c fun x => (Av d fun y => f x y) ^ 2
  have B := (od (fun y => Av c (u · y)) (fun y => Av c (g · y)) (by fun_prop) (by fun_prop) (Av_d c dg (by fun_prop) (by fun_prop))).1
  --> B : d.cp * ((Av c fun x => u x d.b) - Av d fun y => Av c fun x => u x y) ^ 2 + d.cm * ((Av c fun x => u x d.a) - Av d fun y => Av c fun x => u x y) ^ 2 ≤ Av d fun x => (Av c fun x_1 => g x_1 x) ^ 2
  have A1 := Av_le c fun x _ => Av_sq d (f:=fun y => f x y) (by fun_prop)
  --> A1 : (Av c fun x => (Av d fun y => f x y) ^ 2) ≤ Av c fun x => Av d fun x_1 => f x x_1 ^ 2
  have B1 := Av_le d fun y _ => Av_sq c (f:=fun x => g x y) (by fun_prop)
  --> B1 : (Av d fun y => (Av c fun x => g x y) ^ 2) ≤ Av d fun y => Av c fun x => g x y ^ 2
  have P := Av_le c fun x _ => (od (fun y => u x y) (fun y => g x y) (by fun_prop) (by fun_prop) (dg x)).2
  --> P : (Av c fun x => (Av d fun x_1 => u x x_1 ^ 2) - (Av d fun y => u x y) ^ 2) ≤ Av c fun x => d.p * Av d fun x_1 => g x x_1 ^ 2
  have e := Av_sw (c:=c) (d:=d) uc
  --> e : AA c d u = AA d c fun y x => u x y
  have e2 := Av_sw (c:=c) (d:=d) (f:=(g · ·^2)) (by fun_prop)
  --> e2 : (AA c d fun x1 x2 => g x1 x2 ^ 2) = AA d c fun y x => g x y ^ 2
  have Q (U m : ℝ) := AA_le c d (f:=fun x y => (v+V x y)*u x y^2) (g:=fun x y => S*u x y^2+(2*U*(v+m-S))*u x y+(U^2/γ)*V x y^2+(U^2-2*m*U^2/γ)*V x y+(S-v-2*m+m^2/γ)*U^2) fun x hx y hy => by
    --> U m x : ℝ;  hx : x ∈ Set.Icc c.a c.b;  y : ℝ;  hy : y ∈ Set.Icc d.a d.b
    --> ⊢ (v + V x y) * u x y ^ 2 ≤ S * u x y ^ 2 + 2 * U * (v + m - S) * u x y + U ^ 2 / γ * V x y ^ 2 + (U ^ 2 - 2 * m * U ^ 2 / γ) * V x y + (S - v - 2 * m + m ^ 2 / γ) * U ^ 2
    have a := mul_le_mul_of_nonneg_right (hV x hx y hy) (sq_nonneg (u x y-U))
    --> a : (v + V x y + γ) * (u x y - U) ^ 2 ≤ S * (u x y - U) ^ 2
    have b : 0≤γ*(u x y-U)^2-2*(u x y-U)*U*(V x y-m)+U^2*(V x y-m)^2/γ := by
      refine (div_nonneg (sq_nonneg (γ*(u x y-U)-U*(V x y-m))) g0.le).trans_eq ?_; field_simp; /-> ⊢ (γ * (u x y - U) - U * (V x y - m)) ^ 2 = γ * (u x y - U) * (γ * (u x y - U) - U * (V x y - m) * 2) + U ^ 2 * (V x y - m) ^ 2 -/ ring
    linear_combination a+b
  --> Q : ∀ (U m : ℝ), (AA c d fun x y => (v + V x y) * u x y ^ 2) ≤ AA c d fun x y => S * u x y ^ 2 + 2 * U * (v + m - S) * u x y + U ^ 2 / γ * V x y ^ 2 + (U ^ 2 - 2 * m * U ^ 2 / γ) * V x y + (S - v - 2 * m + m ^ 2 / γ) * U ^ 2
  replace Q := Q (AA c d u) (AA c d V)
  --> Q : … ≤ AA c d fun x y => S * u x y ^ 2 + 2 * AA c d u * (v + AA c d V - S) * u x y + AA c d u ^ 2 / γ * V x y ^ 2 + (AA c d u ^ 2 - 2 * AA c d V * AA c d u ^ 2 / γ) * V x y + (S - v - 2 * AA c d V + AA c d V ^ 2 / γ) * AA c d u ^ 2
  unfold AA at *
  --> e : (Av c fun x => Av d fun y => u x y) = Av d fun x => Av c fun y => (fun y x => u x y) x y
  --> e2 : (Av c fun x => Av d fun y => (fun x1 x2 => g x1 x2 ^ 2) x y) = Av d fun x => Av c fun y => (fun y x => g x y ^ 2) x y
  --> ⊢ (long)
  avs at Q; avs at P
  --> P : ((Av c fun x => Av d fun x_1 => u x x_1 ^ 2) - Av c fun x => (Av d fun y => u x y) ^ 2) ≤ d.p * Av c fun x => Av d fun x_1 => g x x_1 ^ 2
  --> ⊢ (long)
  rw [←e] at B; rw [←e2] at B1
  --> B : d.cp * ((Av c fun x => u x d.b) - Av c fun x => Av d fun y => u x y) ^ 2 + d.cm * ((Av c fun x => u x d.a) - Av c fun x => Av d fun y => u x y) ^ 2 ≤ …
  --> B1 : (Av d fun y => (Av c fun x => g x y) ^ 2) ≤ Av c fun x => Av d fun y => (fun x1 x2 => g x1 x2 ^ 2) x y
  --> ⊢ (long)
  have a := mul_le_mul_of_nonneg_left (A.1.trans A1) k1
  --> a : (k - S * c.p) * (c.cp * ((Av d fun y => u c.b y) - Av c fun x => Av d fun y => u x y) ^ 2 + c.cm * ((Av d fun y => u c.a y) - Av c fun x => Av d fun y => u x y) ^ 2) ≤ (k - S * c.p) * Av c fun x => Av d fun x_1 => f x x_1 ^ 2
  --> ⊢ (long)
  have b := mul_le_mul_of_nonneg_left (B.trans B1) k2
  --> b : (k - S * d.p) * (d.cp * ((Av c fun x => u x d.b) - Av c fun x => Av d fun y => u x y) ^ 2 + d.cm * ((Av c fun x => u x d.a) - Av c fun x => Av d fun y => u x y) ^ 2) ≤ (k - S * d.p) * Av c fun x => Av d fun y => (fun x1 x2 => g x1 x2 ^ 2) x y
  --> ⊢ (long)
  have p := mul_le_mul_of_nonneg_left (add_le_add P (A.2.trans (mul_le_mul_of_nonneg_left A1 p0))) S0
  --> p : S * (((Av c fun x => Av d fun x_1 => u x x_1 ^ 2) - Av c fun x => (Av d fun y => u x y) ^ 2) + ((Av c fun x => (Av d fun y => u x y) ^ 2) - (Av c fun x => Av d fun y => u x y) ^ 2)) ≤ S * ((d.p * Av c fun x => Av d fun x_1 => g x x_1 ^ 2) + c.p * Av c fun x => Av d fun x_1 => f x x_1 ^ 2)
  --> ⊢ (long)
  linear_combination a+b+p+Q
lemma cellA (h : 0≤ a ∧ a< b) {v : ℝ → ℝ → ℝ} (vc : Continuous fun p : ℝ×ℝ => v p.1 p.2) : AA (rC a b h) d (fun x y => x*v x y)^2/((a^2+b^2)/2)≤ AA (rC a b h) d (v · ·^2) := by
  have q : 0< b^2-a^2 := by nlinarith
  have b0 := h.1.trans_lt h.2
  --> b0 : 0 < b
  have e : Av (rC a b h) (·^2)=(a^2+b^2)/2 := by
    simp only [Av,rC]; rw [II_poly 0 0 0 (1/((b^2-a^2)/2)) (fun x => by ring)]; field_simp; /-> ⊢ 0 * (b ^ 2 - a ^ 2) * (((b - a) * 2 + (b ^ 2 - a ^ 2)) * 3 + 2 * (b ^ 3 - a ^ 3)) * 4 + 2 ^ 2 * 3 * (b ^ 4 - a ^ 4) = (b ^ 2 - a ^ 2) * 3 * 4 * (a ^ 2 + b ^ 2) -/ ring
  have Q (t : ℝ) := AA_le (rC a b h) d (f:=fun x y => 2*t*(x*v x y)-t^2*x^2) (g:=(v · ·^2)) fun x _ y _ => by linarith [sq_nonneg (v x y-t*x)]
  --> Q : ∀ (t : ℝ), (AA (rC a b h) d fun x y => 2 * t * (x * v x y) - t ^ 2 * x ^ 2) ≤ AA (rC a b h) d fun x1 x2 => v x1 x2 ^ 2
  replace Q := Q (AA (rC a b h) d (fun x y => x*v x y)/((a^2+b^2)/2))
  --> Q : (AA (rC a b h) d fun x y => 2 * ((AA (rC a b h) d fun x y => x * v x y) / ((a ^ 2 + b ^ 2) / 2)) * (x * v x y) - ((AA (rC a b h) d fun x y => x * v x y) / ((a ^ 2 + b ^ 2) / 2)) ^ 2 * x ^ 2) ≤ …
  unfold AA at *; avs at Q; rw [e] at Q
  --> Q : (2 * ((Av (rC a b h) fun x => x * Av d (v x)) / ((a ^ 2 + b ^ 2) / 2)) * Av (rC a b h) fun x => x * Av d (v x)) - ((Av (rC a b h) fun x => x * Av d (v x)) / ((a ^ 2 + b ^ 2) / 2)) ^ 2 * ((a ^ 2 + b ^ 2) / 2) ≤ Av (rC a b h) fun x => Av d fun y => v x y ^ 2
  --> ⊢ (Av (rC a b h) fun x => Av d fun y => (fun x y => x * v x y) x y) ^ 2 / ((a ^ 2 + b ^ 2) / 2) ≤ Av (rC a b h) fun x => Av d fun y => (fun x1 x2 => v x1 x2 ^ 2) x y
  refine le_trans (le_of_eq ?_) Q; simp only [Av_mul]; field_simp; /-> ⊢ (Av (rC a b h) fun x => x * Av d (v x)) ^ 2 = (Av (rC a b h) fun x => x * Av d (v x)) ^ 2 * (2 - 1) -/ ring
lemma II_sum {ι : Type} (s : Finset ι) {f : ι → ℝ → ℝ} (h : ∀ i, Continuous (f i)) : II a b (fun x => ∑ i∈s, f i x)=∑ i∈s, II a b (f i) := intervalIntegral.integral_finset_sum fun i _ => (h i).intervalIntegrable ..
lemma Av_sum {ι : Type} (s : Finset ι) {f : ι → ℝ → ℝ} (h : ∀ i, Continuous (f i)) : Av c (fun x => ∑ i∈s, f i x)=∑ i∈s, Av c (f i) := by
  simp only [Av,mul_sum]; exact II_sum _ (by fun_prop)
end

def eb (e : Fin 3) (t : ℝ) : ℝ := ![(√(2*π))⁻¹,(√π)⁻¹*cos t,(√π)⁻¹*sin t] e
@[fun_prop] lemma eb_c (e) : Continuous (eb e) := by unfold eb; /-> ⊢ Continuous fun t => ![(√(2 * π))⁻¹, (√π)⁻¹ * cos t, (√π)⁻¹ * sin t] e -/ fin_cases e <;> simp <;> fun_prop
def co (e) (f : ℝ → ℝ) := II (-π) π fun t => eb e t*f t
lemma pp : -π<π := by linarith [pi_pos]
lemma eb_o (e d) : co e (eb d)=if e=d then 1 else 0 := by
  have A : ∫ t in -π..π, cos t*cos t=π := by simp [←sq]
  have B : ∫ t in -π..π, sin t*sin t=π := by simp [←sq]
  have C : ∫ t in -π..π, sin t*cos t=0 := by simp [integral_sin_mul_cos₁]
  have D : ∫ t in -π..π, cos t*sin t=0 := by simpa only [mul_comm] using C
  fin_cases e <;> fin_cases d <;> simp [co,II,eb,mul_mul_mul_comm _ (cos _),mul_mul_mul_comm _ (sin _),A,B,C,D] <;> field_simp <;> norm_num [sq_sqrt pi_pos.le] <;> ring
def rem (f : ℝ → ℝ) (t) := f t-∑ e, co e f*eb e t
@[fun_prop] lemma rem_c {f} (h : Continuous f) : Continuous (rem f) := by unfold rem; fun_prop
lemma pyth {f : ℝ → ℝ} (h : Continuous f) : II (-π) π (f ·^2)=II (-π) π (rem f ·^2)+∑ e, co e f^2 := by
  have a (t) : rem f t^2=f t^2-2*∑ e, co e f*(eb e t*f t)+∑ e, ∑ d, (co e f*co d f)*(eb e t*eb d t) := by simp only [rem,Fin.sum_univ_three]; ring
  simp (disch:=(intros; fun_prop)) only [a,II_add,II_sub,II_mul,II_sum]
  --> ⊢ (II (-π) π fun x => f x ^ 2) = (((II (-π) π fun x => f x ^ 2) - 2 * ∑ x, co x f * II (-π) π fun x_1 => eb x x_1 * f x_1) + ∑ x, ∑ x_1, co x f * co x_1 f * II (-π) π fun x_2 => eb x x_2 * eb x_1 x_2) + ∑ e, co e f ^ 2
  simp only [←co.eq_1,eb_o]; simp [←sq]; /-> ⊢ (II (-π) π fun x => f x ^ 2) = (II (-π) π fun x => f x ^ 2) - 2 * ∑ x, co x f ^ 2 + ∑ x, co x f ^ 2 + ∑ x, co x f ^ 2 -/ ring
lemma wirt {f g : ℝ → ℝ} (fc : Continuous f) (gc : Continuous g) (d : ∀ x, HasDerivAt f (g x) x) (p : f π=f (-π)) : co 1 f^2+co 2 f^2+4*II (-π) π (rem f ·^2)≤ II (-π) π (g ·^2) := by
  let c (f : ℝ → ℝ) (n : ℤ) := ‖fourierCoeffOn pp (fun x => (f x:ℂ)) n‖^2
  have P {f : ℝ → ℝ} (h : Continuous f) : HasSum (c f) ((2*π)⁻¹*II (-π) π (f ·^2)) := by
    simpa [II,two_mul,c] using hasSum_sq_fourierCoeffOn (f:=fun x => (f x:ℂ)) pp ((memLp_two_iff_integrable_sq_norm (by fun_prop)).2 (Continuous.integrableOn_Ioc (by fun_prop)))
  have D (n : ℤ) (h : n≠0) : c g n=n^2*c f n := by
    simp only [c]; rw [fourierCoeffOn_of_hasDerivAt pp h (fun x _ => (d x).ofReal_comp) (Continuous.intervalIntegrable (by fun_prop) ..)]
    --> ⊢ ‖fourierCoeffOn pp (fun x => ↑(g x)) n‖ ^ 2 = ↑n ^ 2 * ‖1 / (-2 * ↑π * Complex.I * ↑n) * ((fourier (-n)) ↑(-π) * (↑(f π) - ↑(f (-π))) - (↑π - ↑(-π)) * fourierCoeffOn pp (fun x => ↑(g x)) n)‖ ^ 2
    simp [p,←two_mul,mul_pow]; /-> ⊢ … = ↑n ^ 2 * ((↑n ^ 2)⁻¹ * ((π ^ 2)⁻¹ * (2 ^ 2)⁻¹) * (2 ^ 2 * π ^ 2 * ‖…‖ ^ 2)) -/ field_simp
  have F (n : ℤ) : c f n=(II (-π) π (fun t => cos (n*t)*f t)^2+II (-π) π (fun t => sin (n*t)*f t)^2)/(2*π)^2 := by
    have e (x : ℝ) : fourier (-n) (x : AddCircle (π- -π)) • (f x:ℂ)=((cos (n*x)*f x:ℝ):ℂ)+((-(sin (n*x)*f x):ℝ):ℂ)*Complex.I := by
      rw [fourier_coe_apply,show (2*π*Complex.I*(-n:ℤ)*x/(π- -π:ℝ):ℂ)=(-(n*x))*Complex.I by push_cast; field_simp; ring,Complex.exp_mul_I]; simp; /-> ⊢ (Complex.cos (↑n * ↑x) + -(Complex.sin (↑n * ↑x) * Complex.I)) * ↑(f x) = Complex.cos (↑n * ↑x) * ↑(f x) + -(Complex.sin (↑n * ↑x) * ↑(f x) * Complex.I) -/ ring
    simp only [c,fourierCoeffOn_eq_integral,e]
    --> ⊢ ‖(1 / (π - -π)) • ∫ (x : ℝ) in -π..π, ↑(cos (↑n * x) * f x) + ↑(-(sin (↑n * x) * f x)) * Complex.I‖ ^ 2 = …
    rw [intervalIntegral.integral_add (Continuous.intervalIntegrable (by fun_prop) ..) (Continuous.intervalIntegrable (by fun_prop) ..),intervalIntegral.integral_mul_const,intervalIntegral.integral_ofReal,intervalIntegral.integral_ofReal,norm_smul,mul_pow,Complex.sq_norm,Complex.normSq_add_mul_I,norm_eq_abs,sq_abs,intervalIntegral.integral_neg,II,II]; /-> ⊢ (1 / (π - -π)) ^ 2 * ((∫ (x : ℝ) in -π..π, cos (↑n * x) * f x) ^ 2 + (-∫ (x : ℝ) in -π..π, sin (↑n * x) * f x) ^ 2) = ((∫ (x : ℝ) in -π..π, cos (↑n * x) * f x) ^ 2 + (∫ (x : ℝ) in -π..π, sin (↑n * x) * f x) ^ 2) / (2 * π) ^ 2 -/ ring
  have H := hasSum_le (fun n : ℤ => ?_) ((P fc).mul_left 4) ((((P gc).add (hasSum_ite_eq 0 (4*c f 0))).add (hasSum_ite_eq 1 (3*c f 1))).add (hasSum_ite_eq (-1) (3*c f (-1))))
  --> H : 4 * ((2 * π)⁻¹ * II (-π) π fun x => f x ^ 2) ≤ ((2 * π)⁻¹ * II (-π) π fun x => g x ^ 2) + 4 * c f 0 + 3 * c f 1 + 3 * c f (-1)
  · rw [eq_sub_of_add_eq (pyth fc).symm]
    --> ⊢ co 1 f ^ 2 + co 2 f ^ 2 + 4 * ((II (-π) π fun x => f x ^ 2) - ∑ e, co e f ^ 2) ≤ II (-π) π fun x => g x ^ 2
    simp only [F] at H; simp [II] at H
    --> H : 4 * (π⁻¹ * 2⁻¹ * ∫ (x : ℝ) in -π..π, f x ^ 2) ≤ (π⁻¹ * 2⁻¹ * ∫ (x : ℝ) in -π..π, g x ^ 2) + 4 * ((∫ (x : ℝ) in -π..π, f x) ^ 2 / (2 * π) ^ 2) + 3 * (((∫ (x : ℝ) in -π..π, cos x * f x) ^ 2 + (∫ (x : ℝ) in -π..π, sin x * f x) ^ 2) / (2 * π) ^ 2) + 3 * (((∫ (x : ℝ) in -π..π, cos x * f x) ^ 2 + (∫ (x : ℝ) in -π..π, sin x * f x) ^ 2) / (2 * π) ^ 2)
    simp [Fin.sum_univ_three,co,eb,II,mul_assoc,mul_pow,sq_sqrt pi_pos.le]
    --> ⊢ π⁻¹ * (∫ (x : ℝ) in -π..π, cos x * f x) ^ 2 + π⁻¹ * (∫ (x : ℝ) in -π..π, sin x * f x) ^ 2 + 4 * ((∫ (x : ℝ) in -π..π, f x ^ 2) - (π⁻¹ * (2⁻¹ * (∫ (x : ℝ) in -π..π, f x) ^ 2) + π⁻¹ * (∫ (x : ℝ) in -π..π, cos x * f x) ^ 2 + π⁻¹ * (∫ (x : ℝ) in -π..π, sin x * f x) ^ 2)) ≤ ∫ (x : ℝ) in -π..π, g x ^ 2
    field_simp at H ⊢; /-> H : 4 * π * 2 * ∫ (x : ℝ) in -π..π, f x ^ 2 ≤ (π * 2 * ∫ (x : ℝ) in -π..π, g x ^ 2) + 4 * (∫ (x : ℝ) in -π..π, f x) ^ 2 + 3 * … + 3 * …  ⊢ 2 * (… + …) + 4 * ((π * 2 * ∫ (x : ℝ) in -π..π, f x ^ 2) - ((∫ (x : ℝ) in -π..π, f x) ^ 2 + 2 * … + 2 * …)) ≤ π * 2 * ∫ (x : ℝ) in -π..π, g x ^ 2 -/ linarith
  --> n : ℤ
  --> ⊢ 4 * c f n ≤ ((c g n + if n = 0 then 4 * c f 0 else 0) + if n = 1 then 3 * c f 1 else 0) + if n = -1 then 3 * c f (-1) else 0
  have a : 0≤ c f n := sq_nonneg _
  by_cases z : n=0
  --> z : n = 0
  · simp [z]; /-> ⊢ 0 ≤ c g 0 -/ exact sq_nonneg _
  --> z : ¬n = 0
  rw [D n z,if_neg z]
  --> ⊢ 4 * c f n ≤ (↑n ^ 2 * c f n + 0 + if n = 1 then 3 * c f 1 else 0) + if n = -1 then 3 * c f (-1) else 0
  by_cases y : n=1
  --> y : n = 1
  · simp [y]; /-> ⊢ 4 * c f 1 ≤ c f 1 + 3 * c f 1 -/ linarith
  --> y : ¬n = 1
  by_cases x : n= -1
  --> x : n = -1
  · simp [x]; /-> ⊢ 4 * c f (-1) ≤ c f (-1) + 3 * c f (-1) -/ linarith
  --> x : ¬n = -1
  have : (4:ℝ)≤ n^2 := by norm_cast; /-> ⊢ 4 ≤ n ^ 2 -/ rcases (by omega : n≤ -2 ∨ 2≤ n) with h|h <;> nlinarith
  simp [x,y]; /-> ⊢ 4 * c f n ≤ ↑n ^ 2 * c f n -/ nlinarith
def QD (s m : ℕ) (U : ℕ → ℕ → ℝ) := ∑ j∈range nz, ∑ i∈range nr, (lr s j i*(U j i-U j (i-1))^2+lz s j i*(U j i-U (j-1) i)^2+dg s m j i*U j i^2)
def QW (s m : ℕ) (U : ℕ → ℕ → ℝ) := ∑ k∈range nk, (∑ j∈range nz, ∑ i∈range nr, W s m k j i*U j i)^2
lemma ang {s} (h : ∀ m<3, ∀ U, 0≤ QD s m U+QW s m U) (z : ∀ U, QW s 2 U=0) {U D : ℕ → ℕ → ℝ → ℝ} (uc : ∀ j i, Continuous (U j i)) (dc : ∀ j i, Continuous (D j i)) (d : ∀ j< nz, ∀ i< nr, ∀ t, HasDerivAt (U j i) (D j i t) t) (p : ∀ j i, U j i π=U j i (-π)) :
    0≤ II (-π) π (fun t => QD s 0 (U · · t)+∑ j∈range nz, ∑ i∈range nr, |an s j i| *D j i t^2)+∑ e : Fin 3, QW s (min e.val 1) fun j i => co e (U j i) := by
  have A := sum_nonneg (s:=univ) fun (e : Fin 3) _ => h (min e.val 1) (by omega) fun j i => co e (U j i)
  --> A : 0 ≤ ∑ i, ((QD s (min (↑i) 1) fun j i_1 => co i (U j i_1)) + QW s (min (↑i) 1) fun j i_1 => co i (U j i_1))
  have B : 0≤ II (-π) π fun t => QD s 2 fun j i => rem (U j i) t := intervalIntegral.integral_nonneg pp.le fun t _ => by simpa [z] using h 2 (by omega) _
  rw [sum_add_distrib] at A
  --> A : 0 ≤ (∑ x, QD s (min (↑x) 1) fun j i => co x (U j i)) + ∑ x, QW s (min (↑x) 1) fun j i => co x (U j i)
  refine (add_nonneg B A).trans ?_; rw [←add_assoc,add_le_add_iff_right]
  --> ⊢ ((II (-π) π fun t => QD s 2 fun j i => rem (U j i) t) + ∑ x, QD s (min (↑x) 1) fun j i => co x (U j i)) ≤ II (-π) π …
  have rc (j i) := rem_c (uc j i)
  --> rc : ∀ (j i : ℕ), Continuous (rem (U j i))
  simp (disch:=(intros; fun_prop)) only [QD,II_add,II_sum,II_mul]
  simp only [sum_comm (s:=(univ : Finset (Fin 3))),←sum_add_distrib]
  refine sum_le_sum fun j hj => sum_le_sum fun i hi => ?_
  --> j : ℕ;  hj : j ∈ range nz;  i : ℕ;  hi : i ∈ range nr  ⊢ (long)
  have L (k l) := pyth (f:=fun t => U j i t-U k l t) (by fun_prop)
  --> L : ∀ (k l : ℕ), (II (-π) π fun x => (U j i x - U k l x) ^ 2) = (II (-π) π fun x => rem (fun t => U j i t - U k l t) x ^ 2) + ∑ e, (co e fun t => U j i t - U k l t) ^ 2
  --> ⊢ (long)
  have c (e k l) : co e (fun t => U j i t-U k l t)=co e (U j i)-co e (U k l) := by simp (disch:=fun_prop) only [co,mul_sub,II_sub]
  have r (k l t) : rem (fun t => U j i t-U k l t) t=rem (U j i) t-rem (U k l) t := by simp only [rem,c,Fin.sum_univ_three]; /-> ⊢ U j i t - U k l t - ((co 0 (U j i) - co 0 (U k l)) * eb 0 t + (co 1 (U j i) - co 1 (U k l)) * eb 1 t + (co 2 (U j i) - co 2 (U k l)) * eb 2 t) = U j i t - (co 0 (U j i) * eb 0 t + co 1 (U j i) * eb 1 t + co 2 (U j i) * eb 2 t) - (U k l t - (co 0 (U k l) * eb 0 t + co 1 (U k l) * eb 1 t + co 2 (U k l) * eb 2 t)) -/ ring
  simp only [c,r] at L
  --> L : ∀ (k l : ℕ), … = (II (-π) π fun x => (rem (U j i) x - rem (U k l) x) ^ 2) + ∑ x, (co x (U j i) - co x (U k l)) ^ 2
  --> ⊢ (long)
  rw [L,L,pyth (uc j i)]
  have n : 0≤ II (-π) π (rem (U j i) ·^2) := intervalIntegral.integral_nonneg pp.le fun _ _ => sq_nonneg _
  have w := mul_le_mul (le_abs_self (an s j i)) (wirt (uc j i) (dc j i) (d j (mem_range.1 hj) i (mem_range.1 hi)) (p j i)) (by positivity) (abs_nonneg _)
  --> w : an s j i * (co 1 (U j i) ^ 2 + co 2 (U j i) ^ 2 + 4 * II (-π) π fun x => rem (U j i) x ^ 2) ≤ |an s j i| * II (-π) π fun x => D j i x ^ 2
  --> ⊢ (long)
  norm_num [Fin.sum_univ_three,dg]; linarith
def qf (n) (x : ℕ → ℝ) (M : ℕ → ℕ → ℝ) := ∑ a∈range n, ∑ b∈range n, x a*M a b*x b
lemma qf_a (n x) (M K : ℕ → ℕ → ℝ) : qf n x (fun a b => M a b+K a b)=qf n x M+qf n x K := by simp only [qf,mul_add,add_mul,sum_add_distrib]
lemma qf_s (n x) (M K : ℕ → ℕ → ℝ) : qf n x (fun a b => M a b-K a b)=qf n x M-qf n x K := by simp only [qf,mul_sub,sub_mul,sum_sub_distrib]
lemma qf_p (n x) (w : ℕ → ℝ) (p : ℕ → ℕ) : qf n x (fun a b => if p a=b then w a else 0)=∑ a∈range n, if p a< n then x a*w a*x (p a) else 0 := by simp [qf]
lemma qf_d (n x) (w : ℕ → ℝ) : qf n x (fun a b => if a=b then w a else 0)=∑ a∈range n, w a*x a^2 := (qf_p n x w fun a => a).trans (sum_congr rfl fun a h => by rw [if_pos (mem_range.1 h)]; ring)
lemma qf_l (n x) (w : ℕ → ℝ) (p : ℕ → ℕ) (h : ∀ a< n, ¬p a< n → w a=0) : qf n x (fun a b => (if a=b then w a+∑ c∈range n, (if p c=a then w c else 0) else 0)-if p a=b then 2*w a else 0)=∑ a∈range n, w a*(x a-x (p a))^2 := by
  rw [qf_s,qf_d,qf_p]; simp only [add_mul,sum_add_distrib,sum_mul]; rw [sum_comm,←sum_add_distrib,←sum_sub_distrib]
  --> ⊢ ∑ x_1 ∈ range n, (w x_1 * x x_1 ^ 2 + ∑ x_2 ∈ range n, (if p x_1 = x_2 then w x_1 else 0) * x x_2 ^ 2 - if p x_1 < n then x x_1 * (2 * w x_1) * x (p x_1) else 0) = …
  refine sum_congr rfl fun a ha => ?_
  --> a : ℕ;  ha : a ∈ range n
  --> ⊢ (w a * x a ^ 2 + ∑ x_1 ∈ range n, (if p a = x_1 then w a else 0) * x x_1 ^ 2 - if p a < n then x a * (2 * w a) * x (p a) else 0) = w a * (x a - x (p a)) ^ 2
  by_cases c : p a< n
  --> c : p a < n
  · simp [c]; /-> ⊢ w a * x a ^ 2 + w a * x (p a) ^ 2 - x a * (2 * w a) * x (p a) = w a * (x a - x (p a)) ^ 2 -/ ring
  --> c : ¬p a < n
  · simp [h a (mem_range.1 ha) c]
lemma cut {m n} (h : m≤ n) (f : ℕ → ℝ) : (∑ a∈range n, if a< m then f a else 0)=∑ a∈range m, f a := by rw [←sum_filter]; congr 1; ext; simp; omega
lemma chain {s m} (h : ∀ j< nz, psd (nd+nd) fun a b => MM s m j a b) (U) : 0≤ QD s m U+QW s m U := by
  have e : nd=nr+nk := rfl
  let y (j a : ℕ) : ℝ := if a< nr then (if j=0 then 0 else U (j-1) a) else ∑ l∈range j, ∑ i∈range nr, W s m (a-nr) l i*U l i
  let T (j) := qf nd (y j) (P s m j)
  have T0 : T 0=0 := by simp [T,qf,y]
  have T1 : T nz=QW s m U := by
    have : P s m nz=fun a b => if a=b then (if nr≤ a then 1 else 0) else 0 := by ext a b; /-> a b : ℕ  ⊢ P s m nz a b = if a = b then if nr ≤ a then 1 else 0 else 0 -/ simp [P,ite_and]
    simp only [T,this,qf_d]; rw [e,sum_range_add,sum_eq_zero fun a h => by simp [not_le.2 (mem_range.1 h)]]; /-> ⊢ 0 + ∑ x ∈ range nk, (if nr ≤ nr + x then 1 else 0) * y nz (nr + x) ^ 2 = QW s m U -/ simp [y,QW]
  rw [←T1,←sub_zero (T nz)]; nth_rw 2 [←T0]; rw [←sum_range_sub,QD,←sum_add_distrib]
  --> ⊢ 0 ≤ ∑ x ∈ range nz, (∑ i ∈ range nr, (lr s x i * (U x i - U x (i - 1)) ^ 2 + lz s x i * (U x i - U (x - 1) i) ^ 2 + dg s m x i * U x i ^ 2) + (T (x + 1) - T x))
  refine sum_nonneg fun j hj => ?_
  --> j : ℕ;  hj : j ∈ range nz
  --> ⊢ 0 ≤ ∑ i ∈ range nr, (lr s j i * (U j i - U j (i - 1)) ^ 2 + lz s j i * (U j i - U (j - 1) i) ^ 2 + dg s m j i * U j i ^ 2) + (T (j + 1) - T j)
  let x (a) := if a< nd then y (j+1) a else y j (a-nd)
  have x1 (a) (h : a< nd) : x a=y (j+1) a := if_pos h
  have x2 (a) : x (nd+a)=y j a := by simp [x]
  have x3 (a) (h : a< nr) : x a=U j a := by rw [x1 a (by omega)]; /-> ⊢ y (j + 1) a = U j a -/ simp [y,h]
  have C := cut (show nr≤ nd+nd by omega)
  --> C : ∀ (f : ℕ → ℝ), (∑ a ∈ range (nd + nd), if a < nr then f a else 0) = ∑ a ∈ range nr, f a
  have H : 0≤ qf (nd+nd) x fun a b => MM s m j a b := h j (mem_range.1 hj) x
  simp only [MM,qf_a,qf_s,qf_d] at H
  --> H : 0 ≤ ((qf (nd + nd) x (Mr s j) + qf (nd + nd) x (Mz s j) + ∑ a ∈ range (nd + nd), (if a < nr then dg s m j a else 0) * x a ^ 2 + qf (nd + nd) x fun a b => 100000000000000000000 * ∑ k ∈ range nk, pe s m j k a * pe s m j k b) + qf (nd + nd) x fun a b => if a < nd ∧ b < nd then P s m (j + 1) a b else 0) - qf (nd + nd) x fun a b => if a < nd ∨ b < nd then 0 else P s m j (a - nd) (b - nd)
  unfold Mr Mz at H
  --> H : 0 ≤ ((((qf (nd + nd) x fun a b => (if a = b then wr s j a + ∑ c ∈ range (nd + nd), if c - 1 = a then wr s j c else 0 else 0) - if a - 1 = b then 2 * wr s j a else 0) + qf (nd + nd) x fun a b => (if a = b then wz s j a + ∑ c ∈ range (nd + nd), if nd + c = a then wz s j c else 0 else 0) - if nd + a = b then 2 * wz s j a else 0) + … + …) + …) - …
  rw [qf_l _ _ _ (·-1) (by intros; omega),qf_l _ _ (wz s j) (nd+·) (fun a _ h => if_neg (by omega))] at H
  --> H : 0 ≤ ((∑ a ∈ range (nd + nd), wr s j a * (x a - x (a - 1)) ^ 2 + ∑ a ∈ range (nd + nd), wz s j a * (x a - x (nd + a)) ^ 2 + … + …) + …) - …
  have A : qf (nd+nd) x (fun a b => 100000000000000000000*∑ k∈range nk, pe s m j k a*pe s m j k b)=0 := by
    simp only [qf,mul_sum,sum_mul,sum_comm (s:=range (nd+nd)) (t:=range nk)]
    --> ⊢ ∑ y ∈ range nk, ∑ x_1 ∈ range (nd + nd), ∑ x_2 ∈ range (nd + nd), x x_1 * (100000000000000000000 * (pe s m j y x_1 * pe s m j y x_2)) * x x_2 = 0
    refine sum_eq_zero fun k hk => sum_eq_zero fun a _ => ?_
    --> k : ℕ;  hk : k ∈ range nk;  a : ℕ;  x✝ : a ∈ range (nd + nd)
    --> ⊢ ∑ x_1 ∈ range (nd + nd), x a * (100000000000000000000 * (pe s m j k a * pe s m j k x_1)) * x x_1 = 0
    have l : nr+k< nd := by simp at hk; /-> hk : k < nk -/ omega
    have : ∑ b∈range (nd+nd), pe s m j k b*x b=0 := by
      simp +contextual only [pe,sub_mul,ite_mul,zero_mul,one_mul,sum_sub_distrib,x3]
      --> ⊢ (((∑ x_1 ∈ range (nd + nd), if x_1 = nr + k then x (nr + k) else 0) - ∑ x_1 ∈ range (nd + nd), if x_1 = nd + (nr + k) then x (nd + (nr + k)) else 0) - ∑ x ∈ range (nd + nd), if x < nr then W s m k j x * U j x else 0) = 0
      simp [C,l,show nr+k< nd+nd by omega,x2,x1 _ l,y,sum_range_succ]
    simp only [mul_assoc,←mul_sum,this,mul_zero]
  have B : qf (nd+nd) x (fun a b => if a< nd ∧ b< nd then P s m (j+1) a b else 0)=T (j+1) := by
    simp [qf,sum_range_add,T]
    --> ⊢ (∑ x_1 ∈ range nd, ∑ x_2 ∈ range nd, if x_1 < nd ∧ x_2 < nd then x x_1 * P s m (j + 1) x_1 x_2 * x x_2 else 0) = ∑ a ∈ range nd, ∑ b ∈ range nd, y (j + 1) a * P s m (j + 1) a b * y (j + 1) b
    refine sum_congr rfl fun a ha => sum_congr rfl fun b hb => ?_
    --> a : ℕ;  ha : a ∈ range nd;  b : ℕ;  hb : b ∈ range nd
    --> ⊢ (if a < nd ∧ b < nd then x a * P s m (j + 1) a b * x b else 0) = y (j + 1) a * P s m (j + 1) a b * y (j + 1) b
    rw [mem_range] at ha hb; /-> ha : a < nd;  hb : b < nd -/ simp [ha,hb,x1]
  have D : qf (nd+nd) x (fun a b => if a< nd ∨ b< nd then 0 else P s m j (a-nd) (b-nd))=T j := by
    simp only [qf,sum_range_add,T]; simp [sum_range,x2]
  rw [A,B,D] at H; simp only [wr,wz,ite_mul,zero_mul,C] at H
  --> H : 0 ≤ ∑ a ∈ range nr, lr s j a * (x a - x (a - 1)) ^ 2 + ∑ a ∈ range nr, lz s j a * (x a - x (nd + a)) ^ 2 + ∑ a ∈ range nr, dg s m j a * x a ^ 2 + 0 + T (j + 1) - T j
  rw [add_zero,add_sub_assoc,←sum_add_distrib,←sum_add_distrib] at H
  --> H : 0 ≤ ∑ x_1 ∈ range nr, (lr s j x_1 * (x x_1 - x (x_1 - 1)) ^ 2 + lz s j x_1 * (x x_1 - x (nd + x_1)) ^ 2 + dg s m j x_1 * x x_1 ^ 2) + (T (j + 1) - T j)
  refine H.trans_eq ?_; congr 1; refine sum_congr rfl fun i hi => ?_
  --> i : ℕ;  hi : i ∈ range nr
  --> ⊢ lr s j i * (x i - x (i - 1)) ^ 2 + lz s j i * (x i - x (nd + i)) ^ 2 + dg s m j i * x i ^ 2 = … + dg s m j i * U j i ^ 2
  rw [mem_range] at hi; rw [x3 i hi,x3 (i-1) (by omega),x2]
  --> hi : i < nr
  --> ⊢ … + lz s j i * (U j i - y j i) ^ 2 + dg s m j i * U j i ^ 2 = lr s j i * (U j i - U j (i - 1)) ^ 2 + … + dg s m j i * U j i ^ 2
  by_cases z : j=0 <;> simp [y,hi,z,lz]
lemma links (n) (p m F U : ℕ → ℝ) (h : ∀ i< n, 0< p i ∧ 0≤ m i) : ∑ i∈range n, (if i=0 then 0 else hm (p (i-1)) (m i))*(U i-U (i-1))^2≤∑ i∈range n, (p i*(F (i+1)-U i)^2+m i*(F i-U i)^2) := by
  cases n with
  --> h : ∀ i < 0, 0 < p i ∧ 0 ≤ m i  ⊢ ∑ i ∈ range 0, … ≤ ∑ i ∈ range 0, …
  | zero => simp
  | succ n =>
  --> h : ∀ i < n + 1, 0 < p i ∧ 0 ≤ m i  ⊢ ∑ i ∈ range (n + 1), … ≤ ∑ i ∈ range (n + 1), …
  rw [sum_add_distrib,sum_range_succ',sum_range_succ,sum_range_succ']
  --> ⊢ ∑ k ∈ range n, (if k + 1 = 0 then 0 else hm (p (k + 1 - 1)) (m (k + 1))) * (U (k + 1) - U (k + 1 - 1)) ^ 2 + (if 0 = 0 then 0 else hm (p (0 - 1)) (m 0)) * (U 0 - U (0 - 1)) ^ 2 ≤ ∑ x ∈ range n, p x * (F (x + 1) - U x) ^ 2 + p n * (F (n + 1) - U n) ^ 2 + (∑ k ∈ range n, m (k + 1) * (F (k + 1) - U (k + 1)) ^ 2 + m 0 * (F 0 - U 0) ^ 2)
  have a := mul_nonneg (h n (by omega)).1.le (sq_nonneg (F (n+1)-U n))
  --> a : 0 ≤ p n * (F (n + 1) - U n) ^ 2
  have b := mul_nonneg (h 0 (by omega)).2 (sq_nonneg (F 0-U 0))
  --> b : 0 ≤ m 0 * (F 0 - U 0) ^ 2
  refine le_trans ?_ (add_le_add (le_add_of_nonneg_right a) (le_add_of_nonneg_right b))
  --> ⊢ ∑ k ∈ range n, (if k + 1 = 0 then 0 else hm (p (k + 1 - 1)) (m (k + 1))) * (U (k + 1) - U (k + 1 - 1)) ^ 2 + (if 0 = 0 then 0 else hm (p (0 - 1)) (m 0)) * (U 0 - U (0 - 1)) ^ 2 ≤ ∑ x ∈ range n, p x * (F (x + 1) - U x) ^ 2 + ∑ k ∈ range n, m (k + 1) * (F (k + 1) - U (k + 1)) ^ 2
  rw [←sum_add_distrib]; simp; refine sum_le_sum fun i hi => ?_
  --> i : ℕ;  hi : i ∈ range n
  --> ⊢ hm (p i) (m (i + 1)) * (U (i + 1) - U i) ^ 2 ≤ p i * (F (i + 1) - U i) ^ 2 + m (i + 1) * (F (i + 1) - U (i + 1)) ^ 2
  rw [mem_range] at hi
  --> hi : i < n
  rw [hm,div_mul_eq_mul_div,div_le_iff₀ (add_pos_of_pos_of_nonneg (h i (by omega)).1 (h _ (by omega)).2)]
  --> ⊢ p i * m (i + 1) * (U (i + 1) - U i) ^ 2 ≤ (p i * (F (i + 1) - U i) ^ 2 + …) * (p i + m (i + 1))
  linarith [sq_nonneg (p i*(F (i+1)-U i)+m (i+1)*(F (i+1)-U (i+1)))]

structure Gr : Prop where
  r : ∀ i< nr, 0≤ R i ∧ R i< R (i+1)
  z : ∀ j< nz, Z j< Z (j+1)
lemma Gr.m (G : Gr) {i} (h : i< nr) : 0< mr i := by have := G.r i h; unfold mr; /-> this : 0 ≤ R i ∧ R i < R (i + 1)  ⊢ 0 < (R (i + 1) ^ 2 - R i ^ 2) / 2 -/ nlinarith
lemma Gr.s (G : Gr) {j i} (k : j< nz) (h : i< nr) : 0< ms j i := mul_pos (sub_pos.2 (G.z j k)) (G.m h)
def AV (j i) (f : ℝ → ℝ → ℝ) := II (R i) (R (i+1)) fun x => x/mr i*II (Z j) (Z (j+1)) fun y => 1/hz j*f x y
lemma AV_e {j i} (h k f) : AV j i f=AA (rC (R i) (R (i+1)) h) (zC (Z j) (Z (j+1)) k) f := rfl
def g2 (a c x y : ℝ) := exp (-a*x^2)*exp (-a*(y-c)^2)
lemma AV_g {j i a} (G : Gr) (hi : i< nr) (h : 0< a) (c) : AV j i (g2 a c)=ar a i*az a c j := by
  have m := G.m hi
  --> m : 0 < mr i
  have A : II (Z j) (Z (j+1)) (fun y => exp (-a*(y-c)^2))=√π/2/√a*(Numerics.erf (√a*(Z (j+1)-c))-Numerics.erf (√a*(Z j-c))) := by
    rw [mul_sub]; refine II_d (f:=fun y => √π/2/√a*Numerics.erf (√a*(y-c))) (fun y => ?_) _ _
    --> y : ℝ  ⊢ HasDerivAt (fun y => √π / 2 / √a * erf (√a * (y - c))) (rexp (-a * (y - c) ^ 2)) y
    refine ((((Continuous.integral_hasStrictDerivAt (f:=fun t => exp (-t^2)) (by fun_prop) 0 _).hasDerivAt.comp y (((hasDerivAt_id' y).sub_const c).const_mul √a)).const_mul (2/√π)).const_mul _).congr_deriv ?_
    --> ⊢ √π / 2 / √a * (2 / √π * (rexp (-(√a * (y - c)) ^ 2) * (√a * 1))) = rexp (-a * (y - c) ^ 2)
    rw [mul_pow,sq_sqrt h.le]; /-> ⊢ √π / 2 / √a * (2 / √π * (rexp (-(a * (y - c) ^ 2)) * (√a * 1))) = rexp (-a * (y - c) ^ 2) -/ field_simp
  have B : II (R i) (R (i+1)) (fun x => x/mr i*exp (-a*x^2))=ar a i := by
    rw [II_d (f:=fun x => exp (-a*x^2)/(-2*a*mr i)) (g:=fun x => x/mr i*exp (-a*x^2)) (fun x => (((hasDerivAt_pow 2 x).const_mul (-a)).exp.div_const _).congr_deriv (by norm_num; field_simp)) _ _,ar]; /-> ⊢ rexp (-a * R (i + 1) ^ 2) / (-2 * a * mr i) - rexp (-a * R i ^ 2) / (-2 * a * mr i) = (rexp (-a * R i ^ 2) - rexp (-a * R (i + 1) ^ 2)) / (2 * a * mr i) -/ ring
  rw [←B,mul_comm,←II_mul,AV]; congr 1; ext x; simp only [g2,II_mul,A,az]; /-> x : ℝ  ⊢ x / mr i * (1 / hz j * (rexp (-a * x ^ 2) * (√π / 2 / √a * (erf (√a * (Z (j + 1) - c)) - erf (√a * (Z j - c)))))) = √π / 2 / √a * (erf (√a * (Z (j + 1) - c)) - erf (√a * (Z j - c))) / hz j * (x / mr i * rexp (-a * x ^ 2)) -/ ring
def VC (s j i) (x y : ℝ) := ∑ k∈range nt, cf s j i k*g2 (ta s k) (tz s k) x y
lemma AV_s (j i) (s : Finset ℕ) (c : ℕ → ℝ) {f : ℕ → ℝ → ℝ → ℝ} (h : ∀ k, Continuous fun p : ℝ×ℝ => f k p.1 p.2) : AV j i (fun x y => ∑ k∈s, c k*f k x y)=∑ k∈s, c k*AV j i (f k) := by
  simp (disch:=(intros; fun_prop)) only [AV,mul_sum,II_sum]
  --> ⊢ (∑ i_1 ∈ s, II (R i) (R (i + 1)) fun x => x / mr i * II (Z j) (Z (j + 1)) fun x_1 => 1 / hz j * (c i_1 * f i_1 x x_1)) = ∑ k ∈ s, c k * II (R i) (R (i + 1)) fun x => x / mr i * II (Z j) (Z (j + 1)) fun y => 1 / hz j * f k x y
  refine sum_congr rfl fun k _ => ?_; /-> k : ℕ;  x✝ : k ∈ s  ⊢ (II (R i) (R (i + 1)) fun x => x / mr i * II (Z j) (Z (j + 1)) fun x_1 => 1 / hz j * (c k * f k x x_1)) = … -/ simp only [mul_left_comm _ (c k),II_mul]
lemma symsum (n) (c : ℕ → ℝ) (f : ℕ → ℕ → ℝ) (h : ∀ k l, f k l=f l k) : ∑ k∈range n, c k*∑ l∈range n, c l*f k l=∑ k∈range n, c k*(2*∑ l∈range k, c l*f k l+c k*f k k) := by
  induction n with
  | zero => simp
  | succ n ih =>
    rw [sum_range_succ,sum_range_succ (fun k => c k*(2*_+_)),←ih]
    simp only [sum_range_succ,mul_add,sum_add_distrib,h _ n,mul_left_comm _ (c n),←mul_sum]; ring
lemma VC_f {s j i} (G : Gr) (hi : i< nr) (h : ∀ k< nt, 0< ta s k) : AV j i (VC s j i)=V1 s j i ∧ AV j i (VC s j i · ·^2)=V2 s j i ∧ ∀ x∈Set.Icc (R i) (R (i+1)), ∀ y∈Set.Icc (Z j) (Z (j+1)), VC s j i x y≤ VM s j i := by
  simp only [←mem_range] at h
  --> h : ∀ k ∈ range nt, 0 < ta s k
  unfold VC; refine ⟨?_,?_,fun x hx y hy => sum_le_sum fun k hk => ?_⟩
  --> ⊢ (AV j i fun x y => ∑ k ∈ range nt, cf s j i k * g2 (ta s k) (tz s k) x y) = V1 s j i
  · rw [AV_s _ _ _ _ (by unfold g2; fun_prop)]; /-> ⊢ ∑ k ∈ range nt, cf s j i k * AV j i (g2 (ta s k) (tz s k)) = V1 s j i -/ exact sum_congr rfl fun k hk => by rw [AV_g G hi (h k hk)]; /-> k : ℕ;  hk : k ∈ range nt  ⊢ cf s j i k * (ar (ta s k) i * az (ta s k) (tz s k) j) = cf s j i k * (A1 s i k * Z1 s j k) -/ rfl
  --> ⊢ (AV j i fun x1 x2 => (∑ k ∈ range nt, cf s j i k * g2 (ta s k) (tz s k) x1 x2) ^ 2) = V2 s j i
  · simp only [sq,sum_mul,mul_assoc]; rw [AV_s _ _ _ _ (by unfold g2; /-> ⊢ ∀ (k : ℕ), Continuous fun p => rexp (-ta s k * p.1 ^ 2) * rexp (-ta s k * (p.2 - tz s k) ^ 2) * ∑ k ∈ range nt, cf s j i k * (rexp (-ta s k * p.1 ^ 2) * rexp (-ta s k * (p.2 - tz s k) ^ 2)) -/ fun_prop)]
    --> ⊢ (∑ k ∈ range nt, cf s j i k * AV j i fun x1 x2 => g2 (ta s k) (tz s k) x1 x2 * ∑ k ∈ range nt, …) = V2 s j i
    refine Eq.trans (sum_congr rfl fun k hk => ?_) (Eq.trans (symsum nt (cf s j i) (fun k l => ar (ta s k+ta s l) i*az2 (ta s k) (tz s k) (ta s l) (tz s l) j) fun k l => by simp only [A2,Z2,az2,add_comm,mul_comm (ta s k) (ta s l),sub_sq_comm (tz s k)]) (sum_congr rfl fun k _ => by
      --> k : ℕ;  x✝ : k ∈ range nt
      --> ⊢ cf s j i k * (2 * ∑ l ∈ range k, cf s j i l * (ar (ta s k + ta s l) i * az2 (ta s k) (tz s k) (ta s l) (tz s l) j) + cf s j i k * (ar (ta s k + ta s k) i * az2 (ta s k) (tz s k) (ta s k) (tz s k) j)) = (fun k => cf s j i k) k * (2 * ∑ l ∈ range k, (fun k => cf s j i k) l * (A2 s i k l * Z2 s j k l) + (fun k => cf s j i k) k * (A2 s i k k * Z2 s j k k))
      simp only [A2,Z2,le_refl,if_true]; congr 3; /-> ⊢ … = ∑ l ∈ range k, cf s j i l * ((if l ≤ k then ar (ta s k + ta s l) i else 0) * if l ≤ k then az2 (ta s k) (tz s k) (ta s l) (tz s l) j else 0) -/ exact sum_congr rfl fun l hl => by simp only [(mem_range.1 hl).le,if_true]))
    --> k : ℕ;  hk : k ∈ range nt
    --> ⊢ (cf s j i k * …) = cf s j i k * ∑ l ∈ range nt, cf s j i l * (ar (ta s k + ta s l) i * az2 (ta s k) (tz s k) (ta s l) (tz s l) j)
    congr 1; simp only [mul_sum,mul_left_comm (g2 _ _ _ _)]; rw [AV_s _ _ _ _ (by unfold g2; /-> ⊢ ∀ (k_1 : ℕ), Continuous fun p => rexp (-ta s k * p.1 ^ 2) * rexp (-ta s k * (p.2 - tz s k) ^ 2) * (rexp (-ta s k_1 * p.1 ^ 2) * rexp (-ta s k_1 * (p.2 - tz s k_1) ^ 2)) -/ fun_prop)]
    --> ⊢ (∑ k_1 ∈ range nt, cf s j i k_1 * AV j i fun x1 x2 => g2 (ta s k) (tz s k) x1 x2 * g2 (ta s k_1) (tz s k_1) x1 x2) = …
    refine sum_congr rfl fun l hl => ?_; congr 1
    --> l : ℕ;  hl : l ∈ range nt
    --> ⊢ (AV j i fun x1 x2 => g2 (ta s k) (tz s k) x1 x2 * g2 (ta s l) (tz s l) x1 x2) = ar (ta s k + ta s l) i * …
    have p := add_pos (h k hk) (h l hl)
    --> p : 0 < ta s k + ta s l
    rw [az2,mul_left_comm,←AV_g G hi p]
    --> ⊢ … = rexp (-(ta s k * ta s l / (ta s k + ta s l)) * (tz s k - tz s l) ^ 2) * AV j i (g2 (ta s k + ta s l) ((ta s k * tz s k + ta s l * tz s l) / (ta s k + ta s l)))
    have m (c f) : c*AV j i f=AV j i fun x y => c*f x y := by simp only [AV,mul_left_comm _ c,II_mul]
    rw [m]; congr 1; ext x y; simp only [g2,←exp_add]; congr 1; field_simp; /-> x y : ℝ  ⊢ (ta s k * (-x ^ 2 + -(y - tz s k) ^ 2) + ta s l * (-x ^ 2 + -(y - tz s l) ^ 2)) * (ta s k + ta s l) = -(ta s k * ta s l * (tz s k - tz s l) ^ 2) + (-(x ^ 2 * (ta s k + ta s l) ^ 2) + -(y * (ta s k + ta s l) - (ta s k * tz s k + ta s l * tz s l)) ^ 2) -/ ring
  --> x : ℝ;  hx : x ∈ Set.Icc (R i) (R (i + 1));  y : ℝ;  hy : y ∈ Set.Icc (Z j) (Z (j + 1));  k : ℕ
  --> hk : k ∈ range nt
  --> ⊢ cf s j i k * g2 (ta s k) (tz s k) x y ≤ max (cf s j i k * (AE s (i + 1) k * ZL s j k)) (cf s j i k * (AE s i k * ZH s j k))
  have p := h k hk; have r0 := (G.r i hi).1; obtain ⟨x1,x2⟩ := hx; obtain ⟨y1,y2⟩ := hy; have x0 := r0.trans x1
  --> p : 0 < ta s k;  r0 : 0 ≤ R i;  x1 : R i ≤ x;  x2 : x ≤ R (i + 1);  y1 : Z j ≤ y;  y2 : y ≤ Z (j + 1)
  --> x0 : 0 ≤ x
  have m {a b : ℝ} (a0 : 0≤ a) (l : a≤ b) : exp (-ta s k*b^2)≤ exp (-ta s k*a^2) := by simp only [neg_mul]; /-> ⊢ rexp (-(ta s k * b ^ 2)) ≤ rexp (-(ta s k * a ^ 2)) -/ gcongr
  have a : AE s (i+1) k*ZL s j k≤ g2 (ta s k) (tz s k) x y := by
    rw [g2,←sq_abs (y-_)]; /-> ⊢ AE s (i + 1) k * ZL s j k ≤ rexp (-ta s k * x ^ 2) * rexp (-ta s k * |y - tz s k| ^ 2) -/ exact mul_le_mul (m x0 x2) (m (abs_nonneg _) (max_le_max (by linarith) (by linarith))) (exp_pos _).le (exp_pos _).le
  have b : g2 (ta s k) (tz s k) x y≤ AE s i k*ZH s j k := by
    rw [g2,←sq_abs (y-_)]; /-> ⊢ rexp (-ta s k * x ^ 2) * rexp (-ta s k * |y - tz s k| ^ 2) ≤ AE s i k * ZH s j k -/ exact mul_le_mul (m r0 x1) (m (le_max_left ..) (max_le (abs_nonneg _) (max_le_max (by linarith) (by linarith)))) (exp_pos _).le (exp_pos _).le
  rcases le_total 0 (cf s j i k) with c|c
  --> c : 0 ≤ cf s j i k
  exacts [le_max_of_le_right (mul_le_mul_of_nonneg_left b c),le_max_of_le_left (mul_le_mul_of_nonpos_left a c)]
structure Ms (s : ℕ) : Prop where
  t : ∀ k< nt, 0< ta s k
  k : 0< kk s
  c : ∀ j< nz, ∀ i< nr, 0< gam s j i ∧ 0< kr s j i ∧ 0< kz s j i
lemma mesh {s} (G : Gr) (M : Ms s) (u f g v : ℝ → ℝ → ℝ) (uc : Continuous fun p : ℝ×ℝ => u p.1 p.2) (fc : Continuous fun p : ℝ×ℝ => f p.1 p.2) (gc : Continuous fun p : ℝ×ℝ => g p.1 p.2) (vc : Continuous fun p : ℝ×ℝ => v p.1 p.2)
    (df : ∀ y x, HasDerivAt (u · y) (f x y) x) (dh : ∀ x y, HasDerivAt (u x) (g x y) y) :
    QD s 0 (AV · · u)+∑ j∈range nz, ∑ i∈range nr, |an s j i| *AV j i (fun x y => x*v x y)^2≤∑ j∈range nz, ∑ i∈range nr, ms j i*AV j i fun x y => kk s*(f x y^2+g x y^2+v x y^2)-(c0 s j i+VC s j i x y)*u x y^2 := by
  have P (j) (hj : j∈range nz) (i) (hi : i∈range nr) : (0< fp s j i ∧ 0≤ fm s j i) ∧ 0< fz s j i ∧ 0≤ fz s j i := by
    rw [mem_range] at hj hi
    --> hj : j < nz;  hi : i < nr
    obtain ⟨_,_,_⟩ := M.c j hj i hi; obtain ⟨a,b⟩ := G.r i hi; have := a.trans_lt b; have := G.s hj hi
    --> left✝¹ : 0 < gam s j i;  left✝ : 0 < kr s j i;  right✝ : 0 < kz s j i;  a : 0 ≤ R i
    --> b : R i < R (i + 1);  this✝ : 0 < R (i + 1);  this : 0 < ms j i
    have : 0< hr i := sub_pos.2 b
    have : 0< hz j := sub_pos.2 (G.z j hj)
    unfold fp fm fz; /-> ⊢ (0 < ms j i * kr s j i * (6 * R (i + 1) / (hr i ^ 2 * (2 * R (i + 1) + R i))) ∧ 0 ≤ ms j i * kr s j i * (6 * R i / (hr i ^ 2 * (2 * R i + R (i + 1))))) ∧ 0 < ms j i * kz s j i * (2 / hz j ^ 2) ∧ 0 ≤ ms j i * kz s j i * (2 / hz j ^ 2) -/ refine ⟨⟨?_,?_⟩,?_,?_⟩ <;> positivity
  have A := sum_le_sum fun j hj => links nr (fp s j) (fm s j) (fun i => II (Z j) (Z (j+1)) fun y => 1/hz j*u (R i) y) (AV j · u) fun i hi => (P j hj i (mem_range.2 hi)).1
  --> A : ∑ i ∈ range nz, ∑ i_1 ∈ range nr, (if i_1 = 0 then 0 else hm (fp s i (i_1 - 1)) (fm s i i_1)) * (AV i i_1 u - AV i (i_1 - 1) u) ^ 2 ≤ ∑ i ∈ range nz, ∑ i_1 ∈ range nr, (fp s i i_1 * ((II (Z i) (Z (i + 1)) fun y => 1 / hz i * u (R (i_1 + 1)) y) - AV i i_1 u) ^ 2 + fm s i i_1 * ((II (Z i) (Z (i + 1)) fun y => 1 / hz i * u (R i_1) y) - AV i i_1 u) ^ 2)
  have B := sum_le_sum fun i hi => links nz (fz s · i) (fz s · i) (fun j => II (R i) (R (i+1)) fun x => x/mr i*u x (Z j)) (AV · i u) fun j hj => (P j (mem_range.2 hj) i hi).2
  --> B : ∑ i ∈ range nr, ∑ i_1 ∈ range nz, (if i_1 = 0 then 0 else hm (fz s (i_1 - 1) i) (fz s i_1 i)) * (AV i_1 i u - AV (i_1 - 1) i u) ^ 2 ≤ ∑ i ∈ range nr, ∑ i_1 ∈ range nz, (fz s i_1 i * ((II (R i) (R (i + 1)) fun x => x / mr i * u x (Z (i_1 + 1))) - AV i_1 i u) ^ 2 + fz s i_1 i * ((II (R i) (R (i + 1)) fun x => x / mr i * u x (Z i_1)) - AV i_1 i u) ^ 2)
  simp only [sum_comm (s:=range nr) (t:=range nz)] at B
  --> B : ∑ y ∈ range nz, ∑ x ∈ range nr, (if y = 0 then 0 else hm (fz s (y - 1) x) (fz s y x)) * (AV y x u - AV (y - 1) x u) ^ 2 ≤ ∑ y ∈ range nz, ∑ x ∈ range nr, (fz s y x * ((II (R x) (R (x + 1)) fun x_1 => x_1 / mr x * u x_1 (Z (y + 1))) - AV y x u) ^ 2 + fz s y x * ((II (R x) (R (x + 1)) fun x_1 => x_1 / mr x * u x_1 (Z y)) - AV y x u) ^ 2)
  have C := sub_nonneg.2 (add_le_add A B)
  refine sub_nonneg.1 (C.trans ?_); clear A B C
  simp only [QD,←sum_add_distrib,←sum_sub_distrib]
  refine sum_le_sum fun j hj => sum_le_sum fun i hi => ?_
  --> j : ℕ;  hj : j ∈ range nz;  i : ℕ;  hi : i ∈ range nr  ⊢ (long)
  rw [mem_range] at hj hi
  --> hj : j < nz;  hi : i < nr  ⊢ (long)
  obtain ⟨a,b,c⟩ := M.c j hj i hi
  --> a : 0 < gam s j i;  b : 0 < kr s j i;  c : 0 < kz s j i  ⊢ (long)
  obtain ⟨v1,v2,v3⟩ := VC_f (j:=j) G hi M.t
  --> v1 : AV j i (VC s j i) = V1 s j i;  v2 : (AV j i fun x1 x2 => VC s j i x1 x2 ^ 2) = V2 s j i
  --> v3 : ∀ x ∈ Set.Icc (R i) (R (i + 1)), ∀ y ∈ Set.Icc (Z j) (Z (j + 1)), VC s j i x y ≤ VM s j i
  --> ⊢ (long)
  have r := G.r i hi; have z := G.z j hj; have m := G.s hj hi; have k := M.k
  --> r : 0 ≤ R i ∧ R i < R (i + 1);  z : Z j < Z (j + 1);  m : 0 < ms j i;  k : 0 < kk s  ⊢ (long)
  have Vc : Continuous fun p : ℝ×ℝ => VC s j i p.1 p.2 := by unfold VC g2; /-> ⊢ Continuous fun p => ∑ k ∈ range nt, cf s j i k * (rexp (-ta s k * p.1 ^ 2) * rexp (-ta s k * (p.2 - tz s k) ^ 2)) -/ fun_prop
  have A := cell2 (rC_ok r) (zC_ok z) (k:=kk s) (S:=VS s j i) (v:=c0 s j i) uc fc gc Vc df dh (le_max_left ..) a (by simp only [rC]; positivity) b.le c.le fun x hx y hy => le_max_of_le_right (by linarith [v3 x hx y hy])
  have B := cellA (d:=zC _ _ z) r vc
  --> B : (AA (rC (R i) (R (i + 1)) r) (zC (Z j) (Z (j + 1)) z) fun x y => x * v x y) ^ 2 / ((R i ^ 2 + R (i + 1) ^ 2) / 2) ≤ AA (rC (R i) (R (i + 1)) r) (zC (Z j) (Z (j + 1)) z) fun x1 x2 => v x1 x2 ^ 2
  --> ⊢ (long)
  have E : AV j i (fun x y => kk s*(f x y^2+g x y^2+v x y^2)-(c0 s j i+VC s j i x y)*u x y^2)=kk s*(AV j i (f · ·^2)+AV j i (g · ·^2)+AV j i (v · ·^2))-AV j i fun x y => (c0 s j i+VC s j i x y)*u x y^2 := by
    simp (disch:=fun_prop) only [AV_e r z,AA,VC,g2,Av_add,Av_sub,Av_mul]
  simp only [←AV_e] at A B; rw [v1,v2] at A
  --> B : (AV j i fun x y => x * v x y) ^ 2 / ((R i ^ 2 + R (i + 1) ^ 2) / 2) ≤ AV j i fun x1 x2 => v x1 x2 ^ 2
  --> ⊢ (long)
  rw [E,abs_of_nonneg (by unfold an; /-> ⊢ 0 ≤ ms j i * kk s / ((R i ^ 2 + R (i + 1) ^ 2) / 2) -/ positivity)]
  have C := mul_le_mul_of_nonneg_left (add_le_add A (mul_le_mul_of_nonneg_left B k.le)) m.le
  simp only [Av,rC,zC,←hr.eq_1,←hz.eq_1,←mr.eq_1] at C
  rw [←lr.eq_1,←lz.eq_1]; simp only [dg,pv,an,fp,fm,fz,kr,kz,Nat.cast_zero]
  linear_combination C
def cx (x : Space) : ℂ := x 0+x 1*Complex.I
@[fun_prop] lemma cx_c : Continuous cx := by unfold cx; fun_prop
def inC (j i) (x : Space) := ‖cx x‖∈Set.Ioc (R i) (R (i+1)) ∧ x 2∈Set.Ioc (Z j) (Z (j+1))
open Classical in
def pc (j i) (g : ℝ → ℝ → ℝ → ℝ) (x : Space) := if inC j i x then g (cx x).arg ‖cx x‖ (x 2) else 0
lemma ncx (x) : ‖cx x‖^2=x 0^2+x 1^2 := by rw [cx,Complex.sq_norm,Complex.normSq_add_mul_I]
abbrev C3 (g : ℝ → ℝ → ℝ → ℝ) := Continuous fun p : ℝ×ℝ×ℝ => g p.1 p.2.1 p.2.2
lemma pc_b (j i) {g} (h : C3 g) : BC (pc j i g) := by
  refine ⟨Measurable.ite ((measurableSet_Ioc.preimage cx_c.norm.measurable).inter (measurableSet_Ioc.preimage (f:=fun x : Space => x 2) (by fun_prop))) (h.measurable.comp (f:=fun x : Space => ((cx x).arg,‖cx x‖,x 2)) (by fun_prop)) measurable_const,?_,?_⟩
  --> ⊢ ∃ C, ∀ (x : Space), ‖pc j i g x‖ ≤ C
  · obtain ⟨C,b⟩ := ((isCompact_Icc (a:= -π) (b:=π)).prod ((isCompact_Icc (a:=R i) (b:=R (i+1))).prod (isCompact_Icc (a:=Z j) (b:=Z (j+1))))).exists_bound_of_continuousOn h.continuousOn
    --> C : ℝ
    --> b : ∀ x ∈ Set.Icc (-π) π ×ˢ Set.Icc (R i) (R (i + 1)) ×ˢ Set.Icc (Z j) (Z (j + 1)), ‖g x.1 x.2.1 x.2.2‖ ≤ C
    refine ⟨max C 0,fun x => ?_⟩; unfold pc; split_ifs with c
    --> x : Space;  c : inC j i x  ⊢ ‖g (cx x).arg ‖cx x‖ (x.ofLp 2)‖ ≤ max C 0
    · exact le_max_of_le_left (b (_,_,_) ⟨Set.Ioc_subset_Icc_self (Complex.arg_mem_Ioc _),Set.Ioc_subset_Icc_self c.1,Set.Ioc_subset_Icc_self c.2⟩)
    --> x : Space;  c : ¬inC j i x  ⊢ ‖0‖ ≤ max C 0
    · simp
  --> ⊢ ∃ r, ∀ (x : Space), pc j i g x ≠ 0 → ‖x‖ ≤ r
  refine ⟨√(R (i+1)^2+(Z j^2+Z (j+1)^2)),fun x hx => le_sqrt_of_sq_le ?_⟩
  --> x : Space;  hx : pc j i g x ≠ 0  ⊢ ‖x‖ ^ 2 ≤ R (i + 1) ^ 2 + (Z j ^ 2 + Z (j + 1) ^ 2)
  obtain ⟨⟨_,b⟩,c,d⟩ : inC j i x := by by_contra c; /-> c : ¬inC j i x  ⊢ False -/ simp [pc,c] at hx
  rw [nsq,←ncx]; refine add_le_add (by gcongr) ?_
  --> ⊢ x.ofLp 2 ^ 2 ≤ Z j ^ 2 + Z (j + 1) ^ 2
  rcases le_total 0 (x 2) with l|l <;> nlinarith [sq_nonneg (Z j),sq_nonneg (Z (j+1))]
lemma pc_i (G : Gr) {j i g} (hj : j< nz) (hi : i< nr) (h : C3 g) : HI (pc j i g) (ms j i*II (-π) π fun t => AV j i (g t)) := by
  have I := (pc_b j i h).i; refine ⟨I,?_⟩
  --> I : Integrable (pc j i g) volume
  --> ⊢ ∫ (x : Space), pc j i g x = ms j i * II (-π) π fun t => AV j i (g t)
  unfold C3 at h
  --> h : Continuous fun p => g p.1 p.2.1 p.2.2
  have r := G.r i hi; have z := G.z j hj
  --> r : 0 ≤ R i ∧ R i < R (i + 1);  z : Z j < Z (j + 1)
  have m := ((PiLp.volume_preserving_toLp (Fin 3)).comp (volume_preserving_piFinSuccAbove (fun _ : Fin 3 => ℝ) 2).symm).comp ((MeasurePreserving.id volume).prod Complex.volume_preserving_equiv_pi)
  --> m : MeasurePreserving ((WithLp.toLp 2 ∘ ⇑(MeasurableEquiv.piFinSuccAbove (fun x => ℝ) 2).symm) ∘ Prod.map id ⇑Complex.measurableEquivPi) (volume.prod volume) volume
  have m' : MeasurePreserving fun p : ℝ × ℂ => (!₂[p.2.re,p.2.im,p.1] : Space) := by
    refine m.congr (by fun_prop) (.of_forall fun p => ?_); ext k; /-> p : ℝ × ℂ;  k : Fin 3  ⊢ (((WithLp.toLp 2 ∘ ⇑(MeasurableEquiv.piFinSuccAbove (fun x => ℝ) 2).symm) ∘ Prod.map id ⇑Complex.measurableEquivPi) p).ofLp k = ((fun p => !₂[p.2.re, p.2.im, p.1]) p).ofLp k -/ fin_cases k <;> rfl
  have J := (HI.of I).cp m'
  --> J : HI (fun y => pc j i g !₂[y.2.re, y.2.im, y.1]) (∫ (x : Space), pc j i g x)
  rw [←J.2]; refine (integral_prod _ J.1).trans ?_
  --> ⊢ ∫ (x : ℝ) (y : ℂ), pc j i g !₂[(x, y).2.re, (x, y).2.im, (x, y).1] = ms j i * II (-π) π fun t => AV j i (g t)
  have A (y : ℝ) : ∫ w : ℂ, pc j i g !₂[w.re,w.im,y]=(Set.Ioc (Z j) (Z (j+1))).indicator (fun y => II (R i) (R (i+1)) fun x => II (-π) π fun t => x*g t x y) y := by
    by_cases c : y∈Set.Ioc (Z j) (Z (j+1)); swap
    --> c : y ∉ Set.Ioc (Z j) (Z (j + 1))
    · simp [-Set.mem_Ioc,pc,inC,c]
    --> c : y ∈ Set.Ioc (Z j) (Z (j + 1))
    have e (w : ℂ) : pc j i g !₂[w.re,w.im,y]=if ‖w‖∈Set.Ioc (R i) (R (i+1)) then g w.arg ‖w‖ y else 0 := by simp [-Set.mem_Ioc,pc,inC,c,cx]
    simp only [e]
    --> ⊢ (∫ (w : ℂ), if ‖w‖ ∈ Set.Ioc (R i) (R (i + 1)) then g w.arg ‖w‖ y else 0) = …
    rw [Set.indicator_of_mem c,←Complex.integral_comp_polarCoord_symm,setIntegral_congr_fun (g:=(Set.Ioc (R i) (R (i+1))×ˢSet.univ).indicator fun p : ℝ×ℝ => p.1*g p.2 p.1 y) polarCoord.open_target.measurableSet]
    --> ⊢ ∫ (x : ℝ × ℝ) in polarCoord.target, (Set.Ioc (R i) (R (i + 1)) ×ˢ Set.univ).indicator (fun p => p.1 * g p.2 p.1 y) x ∂volume = …
    · rw [setIntegral_indicator (measurableSet_Ioc.prod .univ),polarCoord_target,Set.prod_inter_prod,Set.inter_univ,Set.inter_eq_right.2 (show Set.Ioc (R i) (R (i+1))⊆Set.Ioi 0 from fun x hx => r.1.trans_lt hx.1),Measure.volume_eq_prod,setIntegral_prod]
      --> ⊢ ∫ (x : ℝ) in Set.Ioc (R i) (R (i + 1)), ∫ (y_1 : ℝ) in Set.Ioo (-π) π, (x, y_1).1 * g (x, y_1).2 (x, y_1).1 y = …
      · simp only [II,intervalIntegral.integral_of_le r.2.le,intervalIntegral.integral_of_le pp.le,integral_Ioc_eq_integral_Ioo]
      --> ⊢ IntegrableOn (fun x => x.1 * g x.2 x.1 y) (Set.Ioc (R i) (R (i + 1)) ×ˢ Set.Ioo (-π) π) (volume.prod volume)
      exact ((Continuous.continuousOn (by fun_prop)).integrableOn_compact (isCompact_Icc.prod isCompact_Icc)).mono_set (Set.prod_mono Set.Ioc_subset_Icc_self Set.Ioo_subset_Icc_self)
    --> ⊢ Set.EqOn (fun p => p.1 • if ‖↑Complex.polarCoord.symm p‖ ∈ Set.Ioc (R i) (R (i + 1)) then g (↑Complex.polarCoord.symm p).arg ‖↑Complex.polarCoord.symm p‖ y else 0) ((Set.Ioc (R i) (R (i + 1)) ×ˢ Set.univ).indicator fun p => p.1 * g p.2 p.1 y) polarCoord.target
    intro p hp
    --> p : ℝ × ℝ;  hp : p ∈ polarCoord.target  ⊢ … p = … (fun p => p.1 * g p.2 p.1 y) p
    have := Complex.polarCoord.right_inv (x:=p) hp
    --> this : ↑Complex.polarCoord (↑Complex.polarCoord.symm p) = p
    rw [Complex.polarCoord_apply,Prod.ext_iff] at this; dsimp only at this ⊢
    --> this : ‖↑Complex.polarCoord.symm p‖ = p.1 ∧ (↑Complex.polarCoord.symm p).arg = p.2
    --> ⊢ (p.1 • if ‖↑Complex.polarCoord.symm p‖ ∈ Set.Ioc (R i) (R (i + 1)) then g (↑Complex.polarCoord.symm p).arg ‖↑Complex.polarCoord.symm p‖ y else 0) = (Set.Ioc (R i) (R (i + 1)) ×ˢ Set.univ).indicator (fun p => p.1 * g p.2 p.1 y) p
    rw [this.1,this.2]; /-> ⊢ (p.1 • if p.1 ∈ Set.Ioc (R i) (R (i + 1)) then g p.2 p.1 y else 0) = … -/ simp [Set.indicator]
  simp only [A]; rw [integral_indicator measurableSet_Ioc,←intervalIntegral.integral_of_le z.le,←II.eq_1,II_sw z.le r.2.le (by fun_prop)]
  --> ⊢ (II (R i) (R (i + 1)) fun y => II (Z j) (Z (j + 1)) fun x => II (-π) π fun t => y * g t y x) = …
  have B (x) := II_sw (f:=fun y t => x*g t x y) z.le pp.le (by fun_prop)
  --> B : ∀ (x : ℝ), (II (Z j) (Z (j + 1)) fun x_1 => II (-π) π fun y => x * g y x x_1) = II (-π) π fun y => II (Z j) (Z (j + 1)) fun x_1 => x * g y x x_1
  simp only [B]; rw [II_sw r.2.le pp.le (by fun_prop)]
  --> ⊢ (II (-π) π fun y => II (R i) (R (i + 1)) fun x => II (Z j) (Z (j + 1)) fun x_1 => x * g y x x_1) = …
  simp only [AV,←II_mul]; congr! 6
  --> x✝² x✝¹ x✝ : ℝ  ⊢ x✝¹ * g x✝² x✝¹ x✝ = ms j i * (x✝¹ / mr i * (1 / hz j * g x✝² x✝¹ x✝))
  have := G.m hi; have : 0< hz j := sub_pos.2 z
  unfold ms; /-> ⊢ x✝¹ * g x✝² x✝¹ x✝ = hz j * mr i * (x✝¹ / mr i * (1 / hz j * g x✝² x✝¹ x✝)) -/ field_simp
def PW (g : ℕ → ℕ → ℝ → ℝ → ℝ → ℝ) (x) := ∑ j∈range nz, ∑ i∈range nr, pc j i (g j i) x
lemma PW_i (G : Gr) (g : ℕ → ℕ → ℝ → ℝ → ℝ → ℝ) (h : ∀ j i, C3 (g j i)) : HI (PW g) (∑ j∈range nz, ∑ i∈range nr, ms j i*II (-π) π fun t => AV j i (g j i t)) :=
  HI.sum _ fun j hj => HI.sum _ fun i hi => pc_i G (mem_range.1 hj) (mem_range.1 hi) (h j i)
lemma BC.sum {f : ℕ → Space → ℝ} (h : ∀ i, BC (f i)) (n) : BC fun x => ∑ i∈range n, f i x := by
  choose C b using fun i => (h i).b
  --> C : ℕ → ℝ;  b : ∀ (i : ℕ) (x : Space), ‖f i x‖ ≤ C i
  choose r s using fun i => (h i).s
  --> r : ℕ → ℝ;  s : ∀ (i : ℕ) (x : Space), f i x ≠ 0 → ‖x‖ ≤ r i
  refine ⟨Finset.measurable_sum _ fun i _ => (h i).m,⟨_,fun x => norm_sum_le_of_le _ fun i _ => b i x⟩,∑ i∈range n, |r i|,fun x hx => ?_⟩
  --> x : Space;  hx : ∑ i ∈ range n, f i x ≠ 0  ⊢ ‖x‖ ≤ ∑ i ∈ range n, |r i|
  obtain ⟨i,hi,e⟩ := exists_ne_zero_of_sum_ne_zero hx
  --> i : ℕ;  hi : i ∈ range n;  e : f i x ≠ 0
  exact ((s i x e).trans (le_abs_self _)).trans (single_le_sum (fun i _ => abs_nonneg (r i)) hi)
lemma uniq {n} {f : ℕ → ℝ} (h : ∀ i< n, f i< f (i+1)) {i j x} (hi : i< n) (hj : j< n) (a : x∈Set.Ioc (f i) (f (i+1))) (b : x∈Set.Ioc (f j) (f (j+1))) : i=j := by
  have m (i j) (l : i≤ j) : j< n → f i≤ f j := by
    induction j,l using Nat.le_induction with
    | base => simp
    | succ j _ ih => exact fun k => (ih (by omega)).trans (h j (by omega)).le
  rcases lt_trichotomy i j with l|l|l
  · linarith [m (i+1) j l hj,a.2,b.1]
  · exact l
  · linarith [m (j+1) i l hi,a.1,b.2]
lemma cover (f : ℕ → ℝ) {x} (a : f 0< x) (n) (b : x≤ f n) : ∃ i< n, x∈Set.Ioc (f i) (f (i+1)) := by
  induction n with
  --> b : x ≤ f 0  ⊢ ∃ i < 0, x ∈ Set.Ioc (f i) (f (i + 1))
  | zero => linarith
  | succ n ih =>
    --> ih : x ≤ f n → ∃ i < n, x ∈ Set.Ioc (f i) (f (i + 1));  b : x ≤ f (n + 1)
    --> ⊢ ∃ i < n + 1, x ∈ Set.Ioc (f i) (f (i + 1))
    rcases le_or_gt x (f n) with l|l
    --> l : x ≤ f n
    · obtain ⟨i,h,k⟩ := ih l; /-> i : ℕ;  h : i < n;  k : x ∈ Set.Ioc (f i) (f (i + 1)) -/ exact ⟨i,by omega,k⟩
    --> l : f n < x
    · exact ⟨n,by omega,l,b⟩
lemma PW_c (G : Gr) (x) : (∃ j i, ∀ g, PW g x=g j i (cx x).arg ‖cx x‖ (x 2)) ∨ (∀ g, PW g x=0) ∧ ∀ j< nz, ∀ i< nr, ¬inC j i x := by
  by_cases! c : ∃ j< nz, ∃ i< nr, inC j i x
  --> c : ∃ j < nz, ∃ i < nr, inC j i x
  · obtain ⟨j,hj,i,hi,c⟩ := c; refine .inl ⟨j,i,fun g => ?_⟩
    --> j : ℕ;  hj : j < nz;  i : ℕ;  hi : i < nr;  c : inC j i x;  g : ℕ → ℕ → ℝ → ℝ → ℝ → ℝ
    --> ⊢ PW g x = g j i (cx x).arg ‖cx x‖ (x.ofLp 2)
    rw [PW,sum_eq_single_of_mem j (mem_range.2 hj),sum_eq_single_of_mem i (mem_range.2 hi)]
    --> ⊢ pc j i (g j i) x = g j i (cx x).arg ‖cx x‖ (x.ofLp 2)
    · exact if_pos c
    --> ⊢ ∀ b ∈ range nr, b ≠ i → pc j b (g j b) x = 0
    · exact fun k hk n => if_neg fun d => n (uniq (fun i h => (G.r i h).2) (mem_range.1 hk) hi d.1 c.1)
    --> ⊢ ∀ b ∈ range nz, b ≠ j → ∑ i ∈ range nr, pc b i (g b i) x = 0
    · exact fun k hk n => sum_eq_zero fun _ _ => if_neg fun d => n (uniq G.z (mem_range.1 hk) hj d.2 c.2)
  --> c : ∀ j < nz, ∀ i < nr, ¬inC j i x
  exact .inr ⟨fun g => sum_eq_zero fun j hj => sum_eq_zero fun i hi => if_neg (c j (mem_range.1 hj) i (mem_range.1 hi)),c⟩

def ek (k : Fin 3) : Space := EuclideanSpace.single k 1
def Ph (t x y : ℝ) : Space := (x*cos t)•ek 0+(x*sin t)•ek 1+y•ek 2
lemma Ph_e (x) : Ph (cx x).arg ‖cx x‖ (x 2)=x := by
  rw [Ph,Complex.norm_mul_cos_arg,Complex.norm_mul_sin_arg]; ext k; /-> k : Fin 3  ⊢ ((cx x).re • ek 0 + (cx x).im • ek 1 + x.ofLp 2 • ek 2).ofLp k = x.ofLp k -/ fin_cases k <;> simp [ek,cx]
def wg (s : ℕ) (a : Fin 3×ℕ) (j i : ℕ) (t _x _y : ℝ) := W s (min a.1.val 1) a.2 j i/ms j i*eb a.1 t
lemma wg_c (s a j i) : C3 (wg s a j i) := by unfold C3 wg; /-> ⊢ Continuous fun p => W s (min (↑a.1) 1) a.2 j i / ms j i * eb a.1 p.1 -/ fun_prop
lemma AV_m (j i c) (f : ℝ → ℝ → ℝ) : AV j i (fun x y => c*f x y)=c*AV j i f := by simp only [AV,mul_left_comm _ c,II_mul]
lemma PW_n (G : Gr) (s) : ∑ a∈univ×ˢrange nk, ∫ x, PW (wg s a) x^2=wn s 0+2*wn s 1 := by
  have A (a) : ∫ x, PW (wg s a) x^2=∑ j∈range nz, ∑ i∈range nr, W s (min a.1.val 1) a.2 j i^2/ms j i := by
    refine ((PW_i G (fun j i t x y => wg s a j i t x y^2) fun j i => (wg_c s a j i).pow 2).cg (fun x => ?_) (sum_congr rfl fun j hj => sum_congr rfl fun i hi => ?_)).2
    --> x : Space  ⊢ PW (wg s a) x ^ 2 = PW (fun j i t x y => wg s a j i t x y ^ 2) x
    · rcases PW_c G x with ⟨j,i,h⟩|⟨h,_⟩ <;> simp [h]
    --> j : ℕ;  hj : j ∈ range nz;  i : ℕ;  hi : i ∈ range nr
    --> ⊢ W s (min (↑a.1) 1) a.2 j i ^ 2 / ms j i = ms j i * II (-π) π fun t => AV j i fun x y => wg s a j i t x y ^ 2
    rw [mem_range] at hj hi; have := G.s hj hi
    --> hj : j < nz;  hi : i < nr;  this : 0 < ms j i  ⊢ (fun i => …) i = …
    simp only [wg,AV_e (G.r i hi) (G.z j hj),AA,Av_k,mul_pow,II_mul]
    --> ⊢ … = ms j i * ((W s (min (↑a.1) 1) a.2 j i / ms j i) ^ 2 * II (-π) π fun x => eb a.1 x ^ 2)
    simp only [sq,←co.eq_1,eb_o,if_true]; /-> ⊢ W s (min (↑a.1) 1) a.2 j i * W s (min (↑a.1) 1) a.2 j i / ms j i = ms j i * (W s (min (↑a.1) 1) a.2 j i / ms j i * … * 1) -/ field_simp
  simp [A,sum_product,Fin.sum_univ_three,wn]; ring
lemma one {s} (G : Gr) (M : Ms s) (h : ∀ m<3, ∀ U, 0≤ QD s m U+QW s m U) (z : ∀ U, QW s 2 U=0) {V u : Space → ℝ} (c : ContDiff ℝ 1 u) (k : HasCompactSupport u) {e}
    (I : HI (fun x => kk s*∑ k, pd u k x^2-V x*u x^2) e)
    (vi : ∀ x, cx x≠0 → ∀ j i, V x≤ c0 s j i+VC s j i ‖cx x‖ (x 2)) (vo : ∀ x, cx x≠0 → (∀ j< nz, ∀ i< nr, ¬inC j i x) → V x≤0) :
    0≤ e+∑ a∈univ×ˢrange nk, (∫ x, PW (wg s a) x*u x)^2 := by
  have uc := c.continuous
  --> uc : Continuous u
  have dc (k) : Continuous (pd u k) := (c.continuous_fderiv (by simp)).clm_apply continuous_const
  let f (t x y) := cos t*pd u 0 (Ph t x y)+sin t*pd u 1 (Ph t x y)
  let v (t x y) := cos t*pd u 1 (Ph t x y)-sin t*pd u 0 (Ph t x y)
  have D {a b d : ℝ → ℝ} {p q r t} (ha : HasDerivAt a p t) (hb : HasDerivAt b q t) (hd : HasDerivAt d r t) : HasDerivAt (fun t => u (a t•ek 0+b t•ek 1+d t•ek 2)) (let x := a t•ek 0+b t•ek 1+d t•ek 2; p*pd u 0 x+q*pd u 1 x+r*pd u 2 x) t :=
    ((c.differentiable (by simp) _).hasFDerivAt.comp_hasDerivAt t (((ha.smul_const (ek 0)).fun_add (hb.smul_const (ek 1))).fun_add (hd.smul_const (ek 2)))).congr_deriv (by simp [pd,ek])
  have A := ang h z (U:=fun j i t => AV j i fun x y => u (Ph t x y)) (D:=fun j i t => AV j i fun x y => x*v t x y) (by unfold AV Ph; fun_prop) (by simp only [AV,v,Ph]; fun_prop) (fun j hj i hi t => by
    --> j : ℕ;  hj : j < nz;  i : ℕ;  hi : i < nr;  t : ℝ
    --> ⊢ HasDerivAt (fun t => AV j i fun x y => u (Ph t x y)) (AV j i fun x y => x * v t x y) t
    simp only [AV_e (G.r i hi) (G.z j hj),AA]
    --> ⊢ HasDerivAt (fun t => Av (rC (R i) (R (i + 1)) ⋯) fun x => Av (zC (Z j) (Z (j + 1)) ⋯) fun y => u (Ph t x y)) (Av (rC (R i) (R (i + 1)) ⋯) fun x => Av (zC (Z j) (Z (j + 1)) ⋯) fun y => x * v t x y) t
    refine Av_d _ (f:=fun t x => Av _ fun y => u (Ph t x y)) (g:=fun t x => Av _ fun y => x*v t x y) (fun x t => ?_) (by unfold Ph; fun_prop) (by simp only [v,Ph]; fun_prop) t
    --> x : ℝ
    --> ⊢ HasDerivAt (fun x_1 => Av (zC (Z j) (Z (j + 1)) ⋯) fun y => u (Ph x_1 x y)) (Av (zC (Z j) (Z (j + 1)) ⋯) fun y => x * v t x y) t
    refine Av_d _ (f:=fun t y => u (Ph t x y)) (g:=fun t y => x*v t x y) (fun y t => ?_) (by unfold Ph; fun_prop) (by simp only [v,Ph]; fun_prop) t
    --> y : ℝ  ⊢ HasDerivAt (fun x_1 => u (Ph x_1 x y)) (x * v t x y) t
    exact (D ((hasDerivAt_cos t).const_mul x) ((hasDerivAt_sin t).const_mul x) (hasDerivAt_const t y)).congr_deriv (by simp only [v,Ph]; ring)) (by simp [Ph])
  --> A : 0 ≤ (II (-π) π fun t => (QD s 0 fun x1 x2 => AV x1 x2 fun x y => u (Ph t x y)) + ∑ j ∈ range nz, ∑ i ∈ range nr, |an s j i| * (AV j i fun x y => x * v t x y) ^ 2) + ∑ e, QW s (min (↑e) 1) fun j i => co e fun t => AV j i fun x y => u (Ph t x y)
  have B := II_le pp.le (fun t _ => mesh G M (fun x y => u (Ph t x y)) (f t) (fun x y => pd u 2 (Ph t x y)) (v t) (by unfold Ph; fun_prop) (by simp only [f,Ph]; fun_prop) (by unfold Ph; fun_prop) (by simp only [v,Ph]; /-> t : ℝ;  x✝ : t ∈ Set.Icc (-π) π  ⊢ Continuous fun p => cos t * pd u 1 ((p.1 * cos t) • ek 0 + (p.1 * sin t) • ek 1 + p.2 • ek 2) - sin t * pd u 0 ((p.1 * cos t) • ek 0 + (p.1 * sin t) • ek 1 + p.2 • ek 2) -/ fun_prop)
    (fun y x => (D (hasDerivAt_mul_const (cos t)) (hasDerivAt_mul_const (sin t)) (hasDerivAt_const x y)).congr_deriv (by simp [f,Ph]))
    (fun x y => (D (hasDerivAt_const y (x*cos t)) (hasDerivAt_const y (x*sin t)) (hasDerivAt_id' y)).congr_deriv (by simp [Ph]))) (by simp only [QD,AV,v,Ph]; fun_prop) (by simp only [AV,f,v,Ph,VC,g2]; fun_prop)
  --> B : (II (-π) π fun t => (QD s 0 fun x1 x2 => AV x1 x2 fun x y => u (Ph t x y)) + ∑ j ∈ range nz, ∑ i ∈ range nr, |an s j i| * (AV j i fun x y => x * v t x y) ^ 2) ≤ II (-π) π fun t => ∑ j ∈ range nz, ∑ i ∈ range nr, ms j i * AV j i fun x y => kk s * (f t x y ^ 2 + pd u 2 (Ph t x y) ^ 2 + v t x y ^ 2) - (c0 s j i + VC s j i x y) * u (Ph t x y) ^ 2
  refine A.trans (add_le_add (B.trans ?_) (le_of_eq ?_)) <;> clear A B
  --> ⊢ (II (-π) π fun t => ∑ j ∈ range nz, ∑ i ∈ range nr, ms j i * AV j i fun x y => kk s * (f t x y ^ 2 + pd u 2 (Ph t x y) ^ 2 + v t x y ^ 2) - (c0 s j i + VC s j i x y) * u (Ph t x y) ^ 2) ≤ e
  · have J := PW_i G (fun j i t x y => kk s*(f t x y^2+pd u 2 (Ph t x y)^2+v t x y^2)-(c0 s j i+VC s j i x y)*u (Ph t x y)^2) (by simp only [C3,f,v,Ph,VC,g2]; fun_prop)
    --> J : HI (PW fun j i t x y => kk s * (f t x y ^ 2 + pd u 2 (Ph t x y) ^ 2 + v t x y ^ 2) - (c0 s j i + VC s j i x y) * u (Ph t x y) ^ 2) (∑ j ∈ range nz, ∑ i ∈ range nr, ms j i * II (-π) π fun t => AV j i fun x y => kk s * (f t x y ^ 2 + pd u 2 (Ph t x y) ^ 2 + v t x y ^ 2) - (c0 s j i + VC s j i x y) * u (Ph t x y) ^ 2)
    refine le_trans (le_of_eq (Eq.trans ?_ J.2.symm)) ((integral_mono_ae J.1 I.1 ?_).trans_eq I.2)
    --> ⊢ … = ∑ j ∈ range nz, ∑ i ∈ range nr, ms j i * II (-π) π fun t => AV j i fun x y => kk s * (f t x y ^ 2 + pd u 2 (Ph t x y) ^ 2 + v t x y ^ 2) - (c0 s j i + VC s j i x y) * u (Ph t x y) ^ 2
    · rw [II_sum _ (by simp only [AV,f,v,Ph,VC,g2]; fun_prop)]; refine sum_congr rfl fun j _ => ?_
      --> j : ℕ;  x✝ : j ∈ range nz  ⊢ (II (-π) π fun t => …) = …
      rw [II_sum _ (by simp only [AV,f,v,Ph,VC,g2]; fun_prop)]; /-> ⊢ (∑ i ∈ range nr, II (-π) π fun t => …) = … -/ simp only [II_mul]
    --> ⊢ (PW fun j i t x y => …) ≤ᵐ[volume] fun x => kk s * ∑ k, pd u k x ^ 2 - V x * u x ^ 2
    have N := Measure.addHaar_submodule (volume : Measure Space) (LinearMap.ker (EuclideanSpace.projₗ (𝕜:=ℝ) (0:Fin 3))) (fun h => by simpa [ek] using Submodule.eq_top_iff'.1 h (ek 0))
    --> N : volume ↑(EuclideanSpace.projₗ 0).ker = 0
    filter_upwards [measure_eq_zero_iff_ae_notMem.1 N] with x hx
    --> x : Space;  hx : x ∉ ↑(EuclideanSpace.projₗ 0).ker  ⊢ PW (fun j i t x y => …) x ≤ …
    have n : cx x≠0 := fun h => hx (by simpa [cx] using congrArg Complex.re h)
    rcases PW_c G x with ⟨j,i,h⟩|⟨h,o⟩ <;> rw [h]
    --> j i : ℕ;  h : ∀ (g : ℕ → ℕ → ℝ → ℝ → ℝ → ℝ), PW g x = g j i (cx x).arg ‖cx x‖ (x.ofLp 2)
    --> ⊢ kk s * (f (cx x).arg ‖cx x‖ (x.ofLp 2) ^ 2 + pd u 2 (Ph (cx x).arg ‖cx x‖ (x.ofLp 2)) ^ 2 + v (cx x).arg ‖cx x‖ (x.ofLp 2) ^ 2) - (c0 s j i + VC s j i ‖cx x‖ (x.ofLp 2)) * u (Ph (cx x).arg ‖cx x‖ (x.ofLp 2)) ^ 2 ≤ …
    · simp only [f,v,Ph_e,Fin.sum_univ_three]
      --> ⊢ kk s * ((cos (cx x).arg * pd u 0 x + sin (cx x).arg * pd u 1 x) ^ 2 + pd u 2 x ^ 2 + (cos (cx x).arg * pd u 1 x - sin (cx x).arg * pd u 0 x) ^ 2) - … * u x ^ 2 ≤ kk s * (pd u 0 x ^ 2 + pd u 1 x ^ 2 + pd u 2 x ^ 2) - V x * u x ^ 2
      linear_combination mul_le_mul_of_nonneg_right (vi x n j i) (sq_nonneg (u x))+kk s*(pd u 0 x^2+pd u 1 x^2)*sin_sq_add_cos_sq (cx x).arg
    --> h : ∀ (g : ℕ → ℕ → ℝ → ℝ → ℝ → ℝ), PW g x = 0;  o : ∀ j < nz, ∀ i < nr, ¬inC j i x
    --> ⊢ 0 ≤ kk s * ∑ k, pd u k x ^ 2 - V x * u x ^ 2
    · exact sub_nonneg.2 ((mul_nonpos_of_nonpos_of_nonneg (vo x n o) (sq_nonneg _)).trans (mul_nonneg M.k.le (by positivity)))
  --> ⊢ (∑ e, QW s (min (↑e) 1) fun j i => co e fun t => AV j i fun x y => u (Ph t x y)) = …
  rw [sum_product]; refine sum_congr rfl fun e _ => sum_congr rfl fun k _ => ?_; congr 1
  --> I : HI (fun x => kk s * ∑ k, pd u k x ^ 2 - V x * u x ^ 2) e✝;  e : Fin 3;  x✝¹ : e ∈ univ;  k : ℕ
  --> x✝ : k ∈ range nk
  --> ⊢ ∑ j ∈ range nz, ∑ i ∈ range nr, W s (min (↑e) 1) k j i * (fun j i => …) j i = ∫ (x : Space), PW (wg s (e, k)) x * u x
  refine ((PW_i G (fun j i t x y => wg s (e,k) j i t x y*u (Ph t x y)) (by unfold C3 wg Ph; fun_prop)).cg (fun x => ?_) (sum_congr rfl fun j hj => sum_congr rfl fun i hi => ?_)).2.symm
  --> x : Space  ⊢ PW (wg s (e, k)) x * u x = PW (fun j i t x y => wg s (e, k) j i t x y * u (Ph t x y)) x
  · rcases PW_c G x with ⟨j,i,h⟩|⟨h,_⟩ <;> simp only [h,Ph_e,zero_mul]
  --> j : ℕ;  hj : j ∈ range nz;  i : ℕ;  hi : i ∈ range nr
  --> ⊢ … = ms j i * II (-π) π fun t => AV j i fun x y => wg s (e, k) j i t x y * u (Ph t x y)
  rw [mem_range] at hj hi; have := G.s hj hi
  --> hj : j < nz;  hi : i < nr;  this : 0 < ms j i  ⊢ (fun i => …) i = …
  simp only [wg,AV_m,mul_assoc,II_mul,co]; /-> ⊢ (W s (min (↑e) 1) k j i * II (-π) π fun t => eb e t * AV j i fun x y => u (Ph t x y)) = ms j i * (W s (min (↑e) 1) k j i / ms j i * II (-π) π fun t => eb e t * AV j i fun x y => u (Ph t x y)) -/ field_simp

lemma expand (F : Facts) {v} (hv : v<4) {r : ℝ} (r0 : 0< r) : sg v/r≤ e0 v+∑ k∈range (ln v), ec v k*exp (-ea v k*r^2)+ed v/r^2 := by
  obtain ⟨-,-,A,B,C,D,E,-⟩ := F
  --> A : ∀ v < 4, ∀ k < ln v, 0 < ea v k
  --> B : ∀ v < 4, ∀ i < np, max (sg v / rp i) (sg v / rp (i + 1)) ≤ Numerics.em v (rp i) (rp (i + 1)) + ed v / rp (i + 1) ^ 2
  --> C : ∀ v < 4, 0 ≤ ed v ∧ 0 ≤ e0 v ∧ (sg v + (∑ k ∈ range (ln v), |ec v k|) * rp 0) * rp 0 ≤ ed v
  --> D : 1 / rp np ≤ e0 0 ∧ ∀ k < ln 0, 0 ≤ ec 0 k
  --> E : ∀ v < 4, v = 0 ∨ ∑ k ∈ range (ln v), |ec v k| / ea v k ≤ rp np
  obtain ⟨d0,c0,C⟩ := C v hv
  --> d0 : 0 ≤ ed v;  c0 : 0 ≤ e0 v;  C : (sg v + (∑ k ∈ range (ln v), |ec v k|) * rp 0) * rp 0 ≤ ed v
  have a (k) (h : k∈range (ln v)) := A v hv k (mem_range.1 h)
  --> a : ∀ k ∈ range (ln v), 0 < ea v k
  have p (i) : 0< rp i := exp_pos _
  rcases le_or_gt r (rp 0) with l|l
  --> l : r ≤ rp 0
  · set S := ∑ k∈range (ln v), |ec v k|
    have S0 : 0≤ S := by positivity
    have x : -S≤∑ k∈range (ln v), ec v k*exp (-ea v k*r^2) := by
      rw [←sum_neg_distrib]; refine sum_le_sum fun k hk => neg_le_of_abs_le ?_
      --> k : ℕ;  hk : k ∈ range (ln v)  ⊢ |ec v k * rexp (-ea v k * r ^ 2)| ≤ |ec v k|
      rw [abs_mul,abs_exp]; have := a k hk; /-> this : 0 < ea v k  ⊢ |ec v k| * rexp (-ea v k * r ^ 2) ≤ |ec v k| -/ exact mul_le_of_le_one_right (abs_nonneg _) (by simp; /-> ⊢ 0 ≤ ea v k * r ^ 2 -/ positivity)
    have y : sg v/r+S≤ ed v/r^2 := by
      field_simp
      --> ⊢ r * (sg v + r * S) ≤ ed v
      rcases le_total (sg v+S*r) 0 with z|z
      --> z : sg v + S * r ≤ 0
      · nlinarith
      --> z : 0 ≤ sg v + S * r
      · nlinarith [mul_nonneg z (sub_nonneg.2 l),mul_nonneg (mul_nonneg S0 (p 0).le) (sub_nonneg.2 l)]
    linarith
  --> l : rp 0 < r
  rcases le_or_gt r (rp np) with u|u
  --> u : r ≤ rp np
  · obtain ⟨i,hi,x,y⟩ := cover rp l np u
    --> i : ℕ;  hi : i < np;  x : rp i < r;  y : r ≤ rp (i + 1)
    have := p i; have := p (i+1)
    --> this✝ : 0 < rp i;  this : 0 < rp (i + 1)
    refine le_trans ?_ ((B v hv i hi).trans (add_le_add (add_le_add le_rfl (sum_le_sum fun k hk => ?_)) (by gcongr)))
    --> ⊢ sg v / r ≤ max (sg v / rp i) (sg v / rp (i + 1))
    · unfold sg; split_ifs
      --> h✝ : v = 0  ⊢ 1 / r ≤ max (1 / rp i) (1 / rp (i + 1))
      · exact le_max_of_le_left (by gcongr)
      --> h✝ : ¬v = 0  ⊢ -1 / r ≤ max (-1 / rp i) (-1 / rp (i + 1))
      · exact le_max_of_le_right (by simp only [neg_div]; /-> ⊢ -(1 / r) ≤ -(1 / rp (i + 1)) -/ gcongr)
    --> k : ℕ;  hk : k ∈ range (ln v)
    --> ⊢ min (ec v k * rexp (-ea v k * rp i ^ 2)) (ec v k * rexp (-ea v k * rp (i + 1) ^ 2)) ≤ ec v k * rexp (-ea v k * r ^ 2)
    have := a k hk; simp only [neg_mul]
    --> this : 0 < ea v k
    --> ⊢ min (ec v k * rexp (-(ea v k * rp i ^ 2))) (ec v k * rexp (-(ea v k * rp (i + 1) ^ 2))) ≤ ec v k * rexp (-(ea v k * r ^ 2))
    rcases le_total 0 (ec v k) with c|c
    --> c : 0 ≤ ec v k
    · exact min_le_of_right_le (by gcongr)
    --> c : ec v k ≤ 0
    · exact min_le_of_left_le (mul_le_mul_of_nonpos_left (by gcongr) c)
  --> u : rp np < r
  refine le_add_of_le_of_nonneg ?_ (by positivity)
  --> ⊢ sg v / r ≤ e0 v + ∑ k ∈ range (ln v), ec v k * rexp (-ea v k * r ^ 2)
  unfold sg; split_ifs with z
  --> z : v = 0  ⊢ 1 / r ≤ e0 v + ∑ k ∈ range (ln v), ec v k * rexp (-ea v k * r ^ 2)
  · subst z; /-> hv : 0 < 4;  d0 : 0 ≤ ed 0;  c0 : 0 ≤ e0 0;  C : (sg 0 + (∑ k ∈ range (ln 0), |ec 0 k|) * rp 0) * rp 0 ≤ ed 0;  a : ∀ k ∈ range (ln 0), 0 < ea 0 k  ⊢ 1 / r ≤ e0 0 + ∑ k ∈ range (ln 0), ec 0 k * rexp (-ea 0 k * r ^ 2) -/ exact le_add_of_le_of_nonneg ((one_div_le_one_div_of_le (p _) u.le).trans D.1) (sum_nonneg fun k hk => mul_nonneg (D.2 k (mem_range.1 hk)) (exp_pos _).le)
  --> z : ¬v = 0  ⊢ -1 / r ≤ e0 v + ∑ k ∈ range (ln v), ec v k * rexp (-ea v k * r ^ 2)
  refine le_add_of_nonneg_of_le c0 ?_
  --> ⊢ -1 / r ≤ ∑ k ∈ range (ln v), ec v k * rexp (-ea v k * r ^ 2)
  have e := ((E v hv).resolve_left z).trans u.le
  --> e : ∑ k ∈ range (ln v), |ec v k| / ea v k ≤ r
  refine le_trans (le_of_eq (by field_simp)) ((neg_le_neg (div_le_div_of_nonneg_right e (sq_nonneg r))).trans ?_)
  --> ⊢ -((∑ k ∈ range (ln v), |ec v k| / ea v k) / r ^ 2) ≤ ∑ k ∈ range (ln v), ec v k * rexp (-ea v k * r ^ 2)
  rw [sum_div,←sum_neg_distrib]; refine sum_le_sum fun k hk => neg_le_of_abs_le ?_
  --> k : ℕ;  hk : k ∈ range (ln v)  ⊢ |ec v k * rexp (-ea v k * r ^ 2)| ≤ |ec v k| / ea v k / r ^ 2
  have := a k hk
  --> this : 0 < ea v k
  rw [abs_mul,abs_exp,neg_mul,exp_neg,div_div,←div_eq_mul_inv]; gcongr; /-> ⊢ ea v k * r ^ 2 ≤ rexp (ea v k * r ^ 2) -/ linarith [add_one_le_exp (ea v k*r^2)]
def phi (s g : ℕ) (x : Space) := ∑ k∈range nm, dd s g k*(kap (ea (s+2) g)*ov (2*ea (s+2) g) (ob s k) (‖x-ax (oc s k)‖^2))
def ons (s : ℕ) (x : Space) := ∑ g∈range ng, ec (s+2) g*max (phi s g x-1/2) 0
lemma ons1 {s g} (t0 : 0< ea (s+2) g) (b : ∀ k∈range nm, 0< ob s k) (x : Fin 17 → Space) :
    ∑ i, max (phi s g (x i)-1/2) 0-kap (ea (s+2) g)*(∑ k∈range nm, ∑ l∈range nm, dd s g k*dd s g l*ov (ob s k) (ob s l) ((oc s k-oc s l)^2))/2≤1/2*∑ i, ∑ j, if i=j then 0 else Ga (ea (s+2) g) (x j) (x i) := by
  let f (i) : ℝ := if 0≤ phi s g (x i)-1/2 then 1 else 0
  have m (i) : max (phi s g (x i)-1/2) 0=f i*phi s g (x i)-f i/2 := by simp only [f,max_def]; /-> ⊢ (if phi s g (x i) - 1 / 2 ≤ 0 then 0 else phi s g (x i) - 1 / 2) = (if 0 ≤ phi s g (x i) - 1 / 2 then 1 else 0) * phi s g (x i) - (if 0 ≤ phi s g (x i) - 1 / 2 then 1 else 0) / 2 -/ split_ifs <;> linarith
  set t := ea (s+2) g with ht
  --> ⊢ ∑ i, max (phi s g (x i) - 1 / 2) 0 - (kap t * …) / 2 ≤ 1 / 2 * ∑ i, ∑ j, if i = j then 0 else Ga t (x j) (x i)
  have t2 : 0<2*t := by positivity
  have v : 0< vol (2*t+2*t) := by unfold vol; /-> ⊢ 0 < √(π / (2 * t + 2 * t)) ^ 3 -/ positivity
  have A := HI.su fun i => HI.su fun j => (Ga_o t2 t2 (x i) (x j)).mul (f i*f j)
  --> A : HI (fun x_1 => ∑ i, ∑ i_1, f i * f i_1 * (Ga (2 * t) (x i) x_1 * Ga (2 * t) (x i_1) x_1)) (∑ i, ∑ i_1, f i * f i_1 * ov (2 * t) (2 * t) (‖x i - x i_1‖ ^ 2))
  have B := HI.su fun i => HI.sum _ fun k hk => (Ga_o t2 (b k hk) (x i) (ax (oc s k))).mul (f i*dd s g k)
  --> B : HI (fun x_1 => ∑ i, ∑ i_1 ∈ range nm, f i * dd s g i_1 * (Ga (2 * t) (x i) x_1 * Ga (ob s i_1) (ax (oc s i_1)) x_1)) (∑ i, ∑ i_1 ∈ range nm, f i * dd s g i_1 * ov (2 * t) (ob s i_1) (‖x i - ax (oc s i_1)‖ ^ 2))
  have C := HI.sum _ fun k hk => HI.sum _ fun l hl => (Ga_o (b k hk) (b l hl) (ax (oc s k)) (ax (oc s l))).mul (dd s g k*dd s g l)
  --> C : HI (fun x => ∑ i ∈ range nm, ∑ i_1 ∈ range nm, dd s g i * dd s g i_1 * (Ga (ob s i) (ax (oc s i)) x * Ga (ob s i_1) (ax (oc s i_1)) x)) (∑ i ∈ range nm, ∑ i_1 ∈ range nm, dd s g i * dd s g i_1 * ov (ob s i) (ob s i_1) (‖ax (oc s i) - ax (oc s i_1)‖ ^ 2))
  have H := mul_nonneg (show 0≤ kap t by unfold kap; positivity) (((A.sub (B.mul 2)).add C).nn fun y => by
    --> y : Space
    --> ⊢ 0 ≤ ∑ i, ∑ i_1, f i * f i_1 * (Ga (2 * t) (x i) y * Ga (2 * t) (x i_1) y) - 2 * ∑ i, ∑ i_1 ∈ range nm, f i * dd s g i_1 * (Ga (2 * t) (x i) y * Ga (ob s i_1) (ax (oc s i_1)) y) + ∑ i ∈ range nm, ∑ i_1 ∈ range nm, dd s g i * dd s g i_1 * (Ga (ob s i) (ax (oc s i)) y * Ga (ob s i_1) (ax (oc s i_1)) y)
    simp only [mul_mul_mul_comm (f _) (f _) (Ga _ _ _),mul_mul_mul_comm _ (dd _ _ _) (Ga _ _ _),←sum_mul_sum]
    --> ⊢ 0 ≤ (∑ i, f i * Ga (2 * t) (x i) y) * ∑ i, f i * Ga (2 * t) (x i) y - 2 * ((∑ i, f i * Ga (2 * t) (x i) y) * ∑ j ∈ range nm, dd s g j * Ga (ob s j) (ax (oc s j)) y) + (∑ j ∈ range nm, dd s g j * Ga (ob s j) (ax (oc s j)) y) * ∑ j ∈ range nm, dd s g j * Ga (ob s j) (ax (oc s j)) y
    exact (fun a b : ℝ => (by linarith [sq_nonneg (a-b)] : 0≤ a*a-2*(a*b)+b*b)) _ _)
  --> H : 0 ≤ kap t * (∑ i, ∑ i_1, f i * f i_1 * ov (2 * t) (2 * t) (‖x i - x i_1‖ ^ 2) - 2 * ∑ i, ∑ i_1 ∈ range nm, f i * dd s g i_1 * ov (2 * t) (ob s i_1) (‖x i - ax (oc s i_1)‖ ^ 2) + ∑ i ∈ range nm, ∑ i_1 ∈ range nm, dd s g i * dd s g i_1 * ov (ob s i) (ob s i_1) (‖ax (oc s i) - ax (oc s i_1)‖ ^ 2))
  have n (a b) : ‖ax a-ax b‖^2=(a-b)^2 := by rw [nax]; /-> ⊢ (ax a).ofLp 0 ^ 2 + (ax a).ofLp 1 ^ 2 + ((ax a).ofLp 2 - b) ^ 2 = (a - b) ^ 2 -/ simp [ax]
  simp only [n] at H
  --> H : 0 ≤ kap t * (… + ∑ x ∈ range nm, ∑ x_1 ∈ range nm, dd s g x * dd s g x_1 * ov (ob s x) (ob s x_1) ((oc s x - oc s x_1) ^ 2))
  have a : kap t*∑ i, ∑ j, f i*f j*ov (2*t) (2*t) (‖x i-x j‖^2)≤∑ i, ∑ j, ((if i=j then 0 else Ga t (x j) (x i))+if i=j then f i else 0) := by
    simp only [mul_sum]; refine sum_le_sum fun i _ => sum_le_sum fun j _ => ?_
    --> i : Fin 17;  x✝¹ : i ∈ univ;  j : Fin 17;  x✝ : j ∈ univ
    --> ⊢ kap t * (f i * f j * …) ≤ … + if i = j then f i else 0
    have : kap t*ov (2*t) (2*t) (‖x i-x j‖^2)=Ga t (x j) (x i) := by rw [kap,ov,show 2*t*(2*t)/(2*t+2*t)=t by field_simp; ring,Ga,mul_left_comm,one_div_mul_cancel v.ne',mul_one]
    rw [mul_left_comm,this]
    --> ⊢ f i * f j * Ga t (x j) (x i) ≤ (if i = j then 0 else Ga t (x j) (x i)) + if i = j then f i else 0
    by_cases e : i=j <;> simp only [e,f,if_true,if_false] <;> split_ifs <;> simp [Ga,exp_nonneg]
  have c : ∑ i, f i*phi s g (x i)=kap t*∑ i, ∑ k∈range nm, f i*dd s g k*ov (2*t) (ob s k) (‖x i-ax (oc s k)‖^2) := by simp only [phi,mul_sum,←ht]; congr! 2; /-> x✝¹ : Fin 17;  a✝¹ : x✝¹ ∈ univ;  a✝ : x✝ ∈ range nm  ⊢ f x✝¹ * (dd s g x✝ * (kap t * ov (2 * t) (ob s x✝) (‖x x✝¹ - ax (oc s x✝)‖ ^ 2))) = kap t * (f x✝¹ * dd s g x✝ * ov (2 * t) (ob s x✝) (‖x x✝¹ - ax (oc s x✝)‖ ^ 2)) -/ ring
  simp only [sum_add_distrib,sum_ite_eq,mem_univ,if_true] at a
  --> a : … ≤ (∑ x_1, ∑ x_2, if x_1 = x_2 then 0 else Ga t (x x_2) (x x_1)) + ∑ x, f x
  simp only [m,sum_sub_distrib,←sum_div]; /-> ⊢ ∑ x_1, f x_1 * phi s g (x x_1) - (∑ i, f i) / 2 - … ≤ … -/ linarith
lemma ons2 (F : Facts) {s} (hs : s<2) (x : Fin 17 → Space) (n : ∀ i j, i≠j → x i≠x j) : cst s≤ ee x+∑ i, ons s (x i) := by
  have X := @expand F (s+2) (by omega)
  --> X : ∀ {r : ℝ}, 0 < r → sg (s + 2) / r ≤ e0 (s + 2) + ∑ k ∈ range (ln (s + 2)), ec (s + 2) k * rexp (-ea (s + 2) k * r ^ 2) + ed (s + 2) / r ^ 2
  obtain ⟨-,-,A,-,-,-,-,B,C,-⟩ := F
  --> A : ∀ v < 4, ∀ k < ln v, 0 < ea v k
  --> B : ∀ s < 2, ed (s + 2) = 0 ∧ e0 (s + 2) = 0 ∧ ∀ g < ng, ec (s + 2) g ≤ 0
  --> C : ∀ s < 2, ∀ k < nm, 0 < ob s k ∧ og s k < ng
  obtain ⟨b1,b2,b3⟩ := B s hs
  --> b1 : ed (s + 2) = 0;  b2 : e0 (s + 2) = 0;  b3 : ∀ g < ng, ec (s + 2) g ≤ 0
  have l : ln (s+2)=ng := if_neg (by omega)
  have H := sum_le_sum fun g (hg : g∈range ng) => mul_le_mul_of_nonpos_left (ons1 (A (s+2) (by omega) g (l ▸ mem_range.1 hg)) (fun k hk => (C s hs k (mem_range.1 hk)).1) x) (b3 g (mem_range.1 hg))
  --> H : ∑ i ∈ range ng, ec (s + 2) i * (1 / 2 * ∑ i_1, ∑ j, if i_1 = j then 0 else Ga (ea (s + 2) i) (x j) (x i_1)) ≤ ∑ i ∈ range ng, ec (s + 2) i * (∑ i_1, max (phi s i (x i_1) - 1 / 2) 0 - (kap (ea (s + 2) i) * ∑ k ∈ range nm, ∑ l ∈ range nm, dd s i k * dd s i l * ov (ob s k) (ob s l) ((oc s k - oc s l) ^ 2)) / 2)
  simp only [mul_sub,sum_sub_distrib] at H; rw [←cst.eq_1] at H
  --> H : … ≤ ∑ x_1 ∈ range ng, ec (s + 2) x_1 * ∑ i, max (phi s x_1 (x i) - 1 / 2) 0 - cst s
  have a : ∑ i, ons s (x i)=∑ g∈range ng, ec (s+2) g*∑ i, max (phi s g (x i)-1/2) 0 := by simp only [ons,mul_sum]; /-> ⊢ ∑ i, ∑ g ∈ range ng, ec (s + 2) g * max (phi s g (x i) - 1 / 2) 0 = ∑ x_1 ∈ range ng, ∑ i, ec (s + 2) x_1 * max (phi s x_1 (x i) - 1 / 2) 0 -/ exact sum_comm
  have b : -ee x≤∑ g∈range ng, ec (s+2) g*(1/2*∑ i, ∑ j, if i=j then 0 else Ga (ea (s+2) g) (x j) (x i)) := by
    simp only [ee,mul_sum,←sum_neg_distrib,sum_comm (s:=range ng) (t:=(univ : Finset (Fin 17)))]
    --> ⊢ ∑ x_1, ∑ x_2, -(1 / 2 * (1 / ‖x x_1 - x x_2‖)) ≤ ∑ x_1, ∑ y, ∑ x_2 ∈ range ng, ec (s + 2) x_2 * (1 / 2 * if x_1 = y then 0 else Ga (ea (s + 2) x_2) (x y) (x x_1))
    refine sum_le_sum fun i _ => sum_le_sum fun j _ => ?_
    --> i : Fin 17;  x✝¹ : i ∈ univ;  j : Fin 17;  x✝ : j ∈ univ
    --> ⊢ -(1 / 2 * (1 / ‖x i - x j‖)) ≤ ∑ x_1 ∈ range ng, ec (s + 2) x_1 * (1 / 2 * if i = j then 0 else Ga (ea (s + 2) x_1) (x j) (x i))
    by_cases e : i=j
    --> e : i = j
    · simp [e]
    --> e : ¬i = j
    have := X (norm_sub_pos_iff.2 (n i j e))
    --> this : sg (s + 2) / ‖x i - x j‖ ≤ e0 (s + 2) + ∑ k ∈ range (ln (s + 2)), ec (s + 2) k * rexp (-ea (s + 2) k * ‖x i - x j‖ ^ 2) + ed (s + 2) / ‖x i - x j‖ ^ 2
    rw [b1,b2,l,sg,if_neg (by omega)] at this
    --> this : -1 / ‖x i - x j‖ ≤ 0 + ∑ k ∈ range ng, … + 0 / ‖x i - x j‖ ^ 2
    simp only [e,if_false,mul_left_comm _ (1/2:ℝ),←mul_sum,Ga]; /-> ⊢ -(1 / 2 * (1 / ‖x i - x j‖)) ≤ 1 / 2 * ∑ i_1 ∈ range ng, ec (s + 2) i_1 * rexp (-ea (s + 2) i_1 * ‖x i - x j‖ ^ 2) -/ linear_combination this/2
  linarith
def sing (s : ℕ) (x : Space) := ∑ a∈range 4, |q s a| *ed (ty s a)*(1/‖x-ax (zz a)‖^2)
lemma ty2 (s a) : ty s a<2 := by unfold ty; /-> ⊢ (if 0 < q s a then 0 else 1) < 2 -/ split_ifs <;> omega
lemma flat (n m) (f : ℕ → ℕ → ℝ) : ∑ k∈range (m*n), f (k/n) (k%n)=∑ a∈range m, ∑ k∈range n, f a k := by
  induction m with
  | zero => simp
  | succ m ih =>
    rw [Nat.succ_mul,sum_range_add,ih,sum_range_succ]; congr 1; refine sum_congr rfl fun k hk => ?_
    rw [mem_range] at hk; rw [add_comm,Nat.add_mul_div_right _ _ (by omega)]; simp [Nat.div_eq_of_lt hk,Nat.mod_eq_of_lt hk]
lemma vin (F : Facts) {s} (hs : s<2) (x) (n : cx x≠0) (j i) : mu s+vn (q s) x+ons s x-sing s x≤ c0 s j i+VC s j i ‖cx x‖ (x 2) := by
  have X (a) := expand F (v:=ty s a) (r:=‖x-ax (zz a)‖) ((ty2 s a).trans (by omega)) (norm_sub_pos_iff.2 fun e => n (by simp [e,cx,ax]))
  --> X : ∀ (a : ℕ), sg (ty s a) / ‖x - ax (zz a)‖ ≤ e0 (ty s a) + ∑ k ∈ range (ln (ty s a)), ec (ty s a) k * rexp (-ea (ty s a) k * ‖x - ax (zz a)‖ ^ 2) + ed (ty s a) / ‖x - ax (zz a)‖ ^ 2
  obtain ⟨-,-,-,-,-,-,-,B,C,-⟩ := F
  --> B : ∀ s < 2, ed (s + 2) = 0 ∧ e0 (s + 2) = 0 ∧ ∀ g < ng, ec (s + 2) g ≤ 0
  --> C : ∀ s < 2, ∀ k < nm, 0 < ob s k ∧ og s k < ng
  have e (a c) : g2 a c ‖cx x‖ (x 2)=Ga a (ax c) x := by rw [g2,Ga,←exp_add,ncx,nax]; congr 1; /-> ⊢ -a * (x.ofLp 0 ^ 2 + x.ofLp 1 ^ 2) + -a * (x.ofLp 2 - c) ^ 2 = -a * (x.ofLp 0 ^ 2 + x.ofLp 1 ^ 2 + (x.ofLp 2 - c) ^ 2) -/ ring
  have A : vn (q s) x≤∑ a∈range 4, |q s a| *e0 (ty s a)+sing s x+∑ k∈range (4*ne), cf s j i (nm+k)*Ga (ta s (nm+k)) (ax (tz s (nm+k))) x := by
    simp only [cf,tc,ta,tz,Nat.not_lt.2 (Nat.le_add_right nm _),false_and,if_false,Nat.add_sub_cancel_left]
    --> ⊢ vn (q s) x ≤ … + ∑ x_1 ∈ range (4 * ne), |q s (x_1 / ne)| * ec (ty s (x_1 / ne)) (x_1 % ne) * Ga (ea (ty s (x_1 / ne)) (x_1 % ne)) (ax (zz (x_1 / ne))) x
    rw [flat ne 4 fun a k => |q s a| *ec (ty s a) k*Ga (ea (ty s a) k) (ax (zz a)) x,sing,←sum_add_distrib,←sum_add_distrib]
    --> ⊢ vn (q s) x ≤ ∑ x_1 ∈ range 4, (|q s x_1| * e0 (ty s x_1) + |q s x_1| * ed (ty s x_1) * (1 / ‖x - ax (zz x_1)‖ ^ 2) + ∑ k ∈ range ne, |q s x_1| * ec (ty s x_1) k * Ga (ea (ty s x_1) k) (ax (zz x_1)) x)
    refine sum_le_sum fun a _ => ?_
    --> a : ℕ;  x✝ : a ∈ range 4
    --> ⊢ q s a * (1 / ‖x - ax (zz a)‖) ≤ |q s a| * e0 (ty s a) + |q s a| * ed (ty s a) * (1 / ‖x - ax (zz a)‖ ^ 2) + ∑ k ∈ range ne, |q s a| * ec (ty s a) k * Ga (ea (ty s a) k) (ax (zz a)) x
    have h := mul_le_mul_of_nonneg_left (X a) (abs_nonneg (q s a)); rw [ln,if_pos (ty2 s a)] at h
    --> h : |q s a| * (sg (ty s a) / ‖x - ax (zz a)‖) ≤ |q s a| * (e0 (ty s a) + ∑ k ∈ range ne, ec (ty s a) k * rexp (-ea (ty s a) k * ‖x - ax (zz a)‖ ^ 2) + ed (ty s a) / ‖x - ax (zz a)‖ ^ 2)
    have z : q s a=|q s a| *sg (ty s a) := by
      by_cases p : 0< q s a
      --> p : 0 < q s a
      · simp [ty,sg,p,abs_of_pos p]
      --> p : ¬0 < q s a
      · simp [ty,sg,p,abs_of_nonpos (not_lt.1 p)]
    simp only [Ga,mul_assoc,←mul_sum]; /-> ⊢ q s a * (1 / ‖x - ax (zz a)‖) ≤ |q s a| * e0 (ty s a) + |q s a| * (ed (ty s a) * (1 / ‖x - ax (zz a)‖ ^ 2)) + |q s a| * ∑ i ∈ range ne, ec (ty s a) i * rexp (-ea (ty s a) i * ‖x - ax (zz a)‖ ^ 2) -/ linear_combination h+z*(1/‖x-ax (zz a)‖)
  have D : ons s x≤∑ g∈range ng, ((if mask s j i g=0 then 0 else ec (s+2) g)*phi s g x-if mask s j i g=0 then 0 else ec (s+2) g/2) := sum_le_sum fun g hg => by
    --> g : ℕ;  hg : g ∈ range ng
    --> ⊢ ec (s + 2) g * max (phi s g x - 1 / 2) 0 ≤ (if mask s j i g = 0 then 0 else ec (s + 2) g) * phi s g x - if mask s j i g = 0 then 0 else ec (s + 2) g / 2
    have := (B s hs).2.2 g (mem_range.1 hg)
    --> this : ec (s + 2) g ≤ 0
    split_ifs <;> nlinarith [le_max_left (phi s g x-1/2) 0,le_max_right (phi s g x-1/2) 0]
  have E : ∑ g∈range ng, (if mask s j i g=0 then 0 else ec (s+2) g)*phi s g x=∑ k∈range nm, cf s j i k*Ga (ta s k) (ax (tz s k)) x := by
    simp only [phi,mul_sum]; rw [sum_comm]; refine sum_congr rfl fun k hk => ?_
    --> k : ℕ;  hk : k ∈ range nm
    --> ⊢ ∑ x_1 ∈ range ng, (if mask s j i x_1 = 0 then 0 else ec (s + 2) x_1) * (dd s x_1 k * (kap (ea (s + 2) x_1) * ov (2 * ea (s + 2) x_1) (ob s k) (‖x - ax (oc s k)‖ ^ 2))) = …
    rw [mem_range] at hk
    --> hk : k < nm
    rw [sum_eq_single_of_mem _ (mem_range.2 (C s hs k hk).2) fun g _ h => by simp [dd,h.symm]]
    --> ⊢ (if mask s j i (og s k) = 0 then 0 else ec (s + 2) (og s k)) * (dd s (og s k) k * (kap (ea (s + 2) (og s k)) * ov (2 * ea (s + 2) (og s k)) (ob s k) (‖x - ax (oc s k)‖ ^ 2))) = …
    simp only [dd,cf,tc,ta,tz,hk,if_true,true_and,ov,Ga,ot]; split_ifs <;> ring
  rw [sum_sub_distrib,E] at D
  --> D : ons s x ≤ ∑ k ∈ range nm, cf s j i k * Ga (ta s k) (ax (tz s k)) x - ∑ x ∈ range ng, if mask s j i x = 0 then 0 else ec (s + 2) x / 2
  rw [VC,nt,sum_range_add,c0,v0]; simp only [e]; /-> ⊢ … ≤ (mu s + ∑ a ∈ range 4, |q s a| * e0 (ty s a) - ∑ g ∈ range ng, if mask s j i g = 0 then 0 else ec (s + 2) g / 2) + (∑ x_1 ∈ range nm, cf s j i x_1 * Ga (ta s x_1) (ax (tz s x_1)) x + ∑ x_1 ∈ range (4 * ne), cf s j i (nm + x_1) * Ga (ta s (nm + x_1)) (ax (tz s (nm + x_1))) x) -/ linarith
lemma vout (F : Facts) {s} (hs : s<2) (x) (n : cx x≠0) (o : ∀ j< nz, ∀ i< nr, ¬inC j i x) : mu s+vn (q s) x+ons s x-sing s x≤0 := by
  obtain ⟨-,-,-,-,D,-,-,B,-,-,⟨r0,r1,z0,z1⟩,-,-,K,-⟩ := F
  --> D : ∀ v < 4, 0 ≤ ed v ∧ 0 ≤ e0 v ∧ (sg v + (∑ k ∈ range (ln v), |ec v k|) * rp 0) * rp 0 ≤ ed v
  --> B : ∀ s < 2, ed (s + 2) = 0 ∧ e0 (s + 2) = 0 ∧ ∀ g < ng, ec (s + 2) g ≤ 0;  r0 : R 0 = 0
  --> r1 : R nr = 600;  z0 : Z 0 = -600;  z1 : Z nz = 600
  --> K : ∀ s < 2, 0 < kk s ∧ mu s + ∑ a ∈ range 4, |q s a| / 590 ≤ 0
  have a : ons s x≤0 := sum_nonpos fun g hg => mul_nonpos_of_nonpos_of_nonneg ((B s hs).2.2 g (mem_range.1 hg)) (le_max_right ..)
  have b : 0≤ sing s x := sum_nonneg fun a _ => by have := (D _ ((ty2 s a).trans (by omega))).1; /-> a : ℕ;  x✝ : a ∈ range 4;  this : 0 ≤ ed (ty s a)  ⊢ 0 ≤ |q s a| * ed (ty s a) * (1 / ‖x - ax (zz a)‖ ^ 2) -/ positivity
  have c : vn (q s) x≤∑ a∈range 4, |q s a|/590 := sum_le_sum fun a _ => by
    --> a : ℕ;  x✝ : a ∈ range 4  ⊢ q s a * (1 / ‖x - ax (zz a)‖) ≤ |q s a| / 590
    rw [mul_one_div]; refine div_le_div₀ (abs_nonneg _) (le_abs_self _) (by norm_num) ?_
    --> ⊢ 590 ≤ ‖x - ax (zz a)‖
    by_contra! l
    --> l : ‖x - ax (zz a)‖ < 590  ⊢ False
    have h := pow_lt_pow_left₀ l (norm_nonneg _) two_ne_zero; rw [nax,←ncx] at h
    --> h : ‖cx x‖ ^ 2 + (x.ofLp 2 - zz a) ^ 2 < 590 ^ 2
    have z : -9< zz a ∧ zz a<9 := by unfold zz; /-> ⊢ (-9 < if a = 0 then -5.657 else if a = 1 then -1.921 else if a = 2 then 2.648 else 0.43) ∧ (if a = 0 then -5.657 else if a = 1 then -1.921 else if a = 2 then 2.648 else 0.43) < 9 -/ split_ifs <;> norm_num
    have y := abs_lt_of_sq_lt_sq' (a:=x 2-zz a) (b:=590) (by linarith [sq_nonneg ‖cx x‖]) (by norm_num)
    --> y : -590 < x.ofLp 2 - zz a ∧ x.ofLp 2 - zz a < 590
    obtain ⟨i,hi,p⟩ := cover R (x:=‖cx x‖) (by rwa [r0,norm_pos_iff]) nr (by rw [r1]; /-> ⊢ ‖cx x‖ ≤ 600 -/ nlinarith only [h,sq_nonneg (x 2-zz a)])
    --> i : ℕ;  hi : i < nr;  p : ‖cx x‖ ∈ Set.Ioc (R i) (R (i + 1))
    obtain ⟨j,hj,q⟩ := cover Z (x:=x 2) (by linarith) nz (by linarith)
    --> j : ℕ;  hj : j < nz;  q : x.ofLp 2 ∈ Set.Ioc (Z j) (Z (j + 1))
    exact o j hj i hi ⟨p,q⟩
  linarith [(K s hs).2]

lemma IV0 {s : ℕ} (oc : Continuous (ons s)) {X : Type} [NormedAddCommGroup X] [MeasureSpace X] [BorelSpace X] [ProperSpace X] [IsFiniteMeasureOnCompacts (volume : Measure X)] {u : X → ℝ} (f : X → Space) (fc : Continuous f) (c : Continuous u) (k : HasCompactSupport u) (I : ∀ a : Space, Integrable fun x => 1/‖f x-a‖*u x^2) : Integrable fun x => (mu s+vn (q s) (f x)+ons s (f x))*u x^2 := by
  have B : BC fun x => u x*(u x*(mu s+ons s (f x))) := BC.of (c.mul (c.mul (continuous_const.add (oc.comp fc)))) k.mul_right
  have A := (HI.of B.i).add (HI.sum (range 4) fun a _ => (HI.of (I (ax (zz a)))).mul (q s a))
  --> A : HI (fun x => u x * (u x * (mu s + ons s (f x))) + ∑ i ∈ range 4, q s i * (1 / ‖f x - ax (zz i)‖ * u x ^ 2)) ((∫ (x : X), u x * (u x * (mu s + ons s (f x)))) + ∑ i ∈ range 4, q s i * ∫ (x : X), 1 / ‖f x - ax (zz i)‖ * u x ^ 2)
  refine (A.cg (fun x => ?_) rfl).1
  --> x : X
  --> ⊢ … = u x * (u x * (mu s + ons s (f x))) + ∑ i ∈ range 4, q s i * (1 / ‖f x - ax (zz i)‖ * u x ^ 2)
  simp only [vn,←mul_assoc,←sum_mul]; /-> ⊢ (mu s + ∑ a ∈ range 4, q s a * (1 / ‖f x - ax (zz a)‖) + ons s (f x)) * u x ^ 2 = u x * u x * (mu s + ons s (f x)) + (∑ i ∈ range 4, q s i * (1 / ‖f x - ax (zz i)‖)) * u x ^ 2 -/ ring
abbrev Mo := molecule 17 9 nuclei
abbrev Ob : ((Fin 17 → Space) → ℝ) → ℝ := mean fun x => ∑ i, 1/‖x i-!₂[0,0,-1.921]‖
lemma Mo_e (ψ) : Mo.energy ψ=∫ x, en (fun x => ee x-∑ i, vn ch (x i)+nuclearRepulsion nuclei) ψ x := by
  have A (x : Fin 17 → Space) : coulomb nuclei x=ee x-∑ i, vn ch (x i) := by
    rw [coulomb,sum_sub_distrib]; refine congrArg₂ _ ?_ (sum_congr rfl fun i _ => ?_)
    --> ⊢ ∑ x_1, ∑ j < x_1, 1 / ‖x x_1 - x j‖ = ee x
    · have a (i j) : 1/‖x i-x j‖=(if j< i then 1/‖x i-x j‖ else 0)+(if i< j then 1/‖x j-x i‖ else 0) := by
        rcases lt_trichotomy i j with h|h|h
        --> h : i < j
        · simp [h,h.not_gt,norm_sub_rev]
        --> h : i = j
        · simp [h]
        --> h : j < i
        · simp [h,h.not_gt]
      rw [ee,sum_congr rfl fun i _ => sum_congr (s₁:=univ) rfl fun j _ => a i j]; simp only [sum_add_distrib]
      --> ⊢ ∑ x_1, ∑ j < x_1, 1 / ‖x x_1 - x j‖ = 1 / 2 * ((∑ x_1, ∑ x_2, if x_2 < x_1 then 1 / ‖x x_1 - x x_2‖ else 0) + ∑ x_1, ∑ x_2, if x_1 < x_2 then 1 / ‖x x_2 - x x_1‖ else 0)
      rw [sum_comm (f:=fun i j => if i< j then 1/‖x j-x i‖ else 0)]; simp only [←sum_filter,filter_gt_eq_Iio]; /-> ⊢ ∑ x_1, ∑ j < x_1, 1 / ‖x x_1 - x j‖ = 1 / 2 * (∑ x_1, ∑ j < x_1, 1 / ‖x x_1 - x j‖ + ∑ x_1, ∑ j < x_1, 1 / ‖x x_1 - x j‖) -/ ring
    --> i : Fin 17;  x✝ : i ∈ univ  ⊢ (List.map (fun n => n.1 / ‖x i - n.2‖) nuclei).sum = vn ch (x i)
    · norm_num [nuclei,vn,sum_range_succ,ch,zz,ax]; /-> ⊢ 3 / ‖x i - !₂[0, 0, -(5657 / 1000)]‖ + (‖x i - !₂[0, 0, -(1921 / 1000)]‖⁻¹ + (6 / ‖x i - !₂[0, 0, 331 / 125]‖ + 7 / ‖x i - !₂[0, 0, 43 / 100]‖)) = 3 * ‖x i - !₂[0, 0, -(5657 / 1000)]‖⁻¹ + ‖x i - !₂[0, 0, -(1921 / 1000)]‖⁻¹ + 6 * ‖x i - !₂[0, 0, 331 / 125]‖⁻¹ + 7 * ‖x i - !₂[0, 0, 43 / 100]‖⁻¹ -/ ring
  simp only [Particles.energy,Mo,molecule,en,A]
lemma lower (F : Facts) {s} (hs : s<2) {ψ} (h : Mo.IsState ψ) : low s+nuclearRepulsion nuclei≤ Mo.energy ψ+lam s*Ob ψ := by
  obtain ⟨-,-,-,-,-,-,-,-,-,T,-,r,z,K,C,P,W,-⟩ := id F
  --> T : ∀ s < 2, ∀ k < nt, 0 < ta s k;  r : ∀ i < nr, 0 ≤ R i ∧ R i < R (i + 1)
  --> z : ∀ j < nz, Z j < Z (j + 1);  K : ∀ s < 2, 0 < kk s ∧ mu s + ∑ a ∈ range 4, |q s a| / 590 ≤ 0
  --> C : ∀ s < 2, ∀ j < nz, ∀ i < nr, 0 < gam s j i ∧ 0 < kr s j i ∧ 0 < kz s j i
  --> P : ∀ s < 2, ∀ m < 3, ∀ j < nz, psd (nd + nd) fun a b => MM s m j a b
  --> W : ∀ s < 2, ∀ k < nk, ∀ j < nz, ∀ i < nr, Numerics.W s 2 k j i = 0
  have G : Gr := ⟨r,z⟩
  obtain ⟨c,k,p,o⟩ := h
  --> c : ContDiff ℝ (↑⊤) ψ;  k : HasCompactSupport ψ;  p : Mo.Allowed ψ
  --> o : ∫ (x : Fin 17 → Space), ψ x ^ 2 = 1
  have N : HI (fun x => ψ x^2) 1 := ⟨BC.sq (f:=ψ) (BC.of c.continuous k),o⟩
  have I (i a) := HI.of (int1 (n:=16) c.continuous k i a)
  --> I : ∀ (i : Fin (16 + 1)) (a : Space), HI (fun x => 1 / ‖x i - a‖ * ψ x ^ 2) (∫ (x : Fin (16 + 1) → Space), 1 / ‖x i - a‖ * ψ x ^ 2)
  have oc : Continuous (ons s) := by
    refine continuous_finset_sum _ fun g _ => continuous_const.mul (Continuous.max (Continuous.sub ?_ continuous_const) continuous_const)
    --> g : ℕ;  x✝ : g ∈ range ng  ⊢ Continuous (phi s g)
    unfold phi ov; /-> ⊢ Continuous fun x => ∑ k ∈ range nm, dd s g k * (kap (ea (s + 2) g) * (rexp (-(2 * ea (s + 2) g * ob s k / (2 * ea (s + 2) g + ob s k)) * ‖x - ax (oc s k)‖ ^ 2) * vol (2 * ea (s + 2) g + ob s k))) -/ fun_prop
  obtain ⟨e,he,l⟩ := lift (n:=16) (univ×ˢrange nk) (w:=fun a => PW (wg s a)) (V:=fun x => mu s+vn (q s) x+ons s x) (fun a _ => BC.sum (fun j => BC.sum (fun i => pc_b j i (wg_c s a j i)) _) _) (fun u c k => by
    --> u : Space → ℝ;  c : ContDiff ℝ 1 u;  k : HasCompactSupport u
    --> ⊢ ∃ e, HI (fun x => ∑ k, pd u k x ^ 2 / 2 - (mu s + vn (q s) x + ons s x) * u x ^ 2) e ∧ 0 ≤ e + ∑ a ∈ univ ×ˢ range nk, (∫ (x : Space), PW (wg s a) x * u x) ^ 2
    have J := HI.of (IV0 oc (fun x => x) continuous_id c.continuous k fun a => wint c.continuous k (Ga_v one_pos 0 a).1 (Ga_c ..) (Ga_p _ _))
    --> J : HI (fun x => (mu s + vn (q s) x + ons s x) * u x ^ 2) (∫ (x : Space), (mu s + vn (q s) x + ons s x) * u x ^ 2)
    have D := HI.su fun j => HI.of (pd_b c k j).sq
    --> D : HI (fun x => ∑ i, pd u i x ^ 2) (∑ i, ∫ (x : Space), pd u i x ^ 2)
    have S := HI.sum (range 4) fun a _ => (HI.of (hardy c k (ax (zz a))).1).mul (|q s a| *ed (ty s a))
    --> S : HI (fun x => ∑ i ∈ range 4, |q s i| * ed (ty s i) * (u x ^ 2 / ‖x - ax (zz i)‖ ^ 2)) (∑ i ∈ range 4, |q s i| * ed (ty s i) * ∫ (x : Space), u x ^ 2 / ‖x - ax (zz i)‖ ^ 2)
    refine ⟨_,((D.mul (1/2)).sub J).cg (fun x => by rw [←sum_div]; ring) rfl,?_⟩
    --> ⊢ 0 ≤ ((1 / 2 * ∑ i, ∫ (x : Space), pd u i x ^ 2) - ∫ (x : Space), …) + …
    have O := one G ⟨T s hs,(K s hs).1,C s hs⟩ (fun m hm => chain (P s hs m hm)) (fun U => sum_eq_zero fun k hk => by
      --> U : ℕ → ℕ → ℝ;  k : ℕ;  hk : k ∈ range nk
      --> ⊢ (∑ j ∈ range nz, ∑ i ∈ range nr, Numerics.W s 2 k j i * U j i) ^ 2 = 0
      rw [sum_eq_zero fun j hj => sum_eq_zero fun i hi => by rw [W s hs k (mem_range.1 hk) j (mem_range.1 hj) i (mem_range.1 hi),zero_mul]]; simp) c k
      ((((D.mul (kk s)).sub J).add S).cg (fun x => by simp only [sing,sum_range_succ,sum_range_zero]; ring) rfl) (vin F hs) (vout F hs)
    --> O : 0 ≤ (((kk s * ∑ i, ∫ (x : Space), pd u i x ^ 2) - ∫ (x : Space), (mu s + vn (q s) x + ons s x) * u x ^ 2) + ∑ i ∈ range 4, |q s i| * ed (ty s i) * ∫ (x : Space), u x ^ 2 / ‖x - ax (zz i)‖ ^ 2) + ∑ a ∈ univ ×ˢ range nk, (∫ (x : Space), PW (wg s a) x * u x) ^ 2
    have H := sum_le_sum (s:=range 4) fun a _ => mul_le_mul_of_nonneg_left (hardy c k (ax (zz a))).2 (mul_nonneg (abs_nonneg (q s a)) (F.2.2.2.2.1 _ ((ty2 s a).trans (by omega))).1)
    --> H : ∑ i ∈ range 4, |q s i| * ed (ty s i) * ∫ (x : Space), u x ^ 2 / ‖x - ax (zz i)‖ ^ 2 ≤ ∑ i ∈ range 4, |q s i| * ed (ty s i) * (4 * ∑ k, ∫ (x : Space), pd u k x ^ 2)
    rw [←sum_mul] at H; rw [kk] at O; linarith) (c.of_le (by simp)) k p o fun i => IV0 oc (fun x : Fin 17 → Space => x i) (continuous_apply i) c.continuous k fun a => (I i a).1
  --> e : ℝ;  he : HI (en (fun x => -∑ i, (mu s + vn (q s) (x i) + ons s (x i))) ψ) e
  --> l : 0 ≤ e + 2 * ∑ a ∈ univ ×ˢ range nk, ∫ (x : Space), PW (wg s a) x ^ 2
  rw [PW_n G] at l
  --> l : 0 ≤ e + 2 * (wn s 0 + 2 * wn s 1)
  have J : Integrable fun x => ψ x*(ψ x*∑ i, ons s (x i)) := (BC.of (by have := c.continuous; fun_prop) k.mul_right).i
  obtain ⟨b,B⟩ : ∃ b, HI (fun x => (ee x+∑ i, ons s (x i)-cst s)*ψ x^2) b := ⟨_,(((HI.of (int2 (n:=15) c.continuous k)).add (.of J)).sub (N.mul (cst s))).cg (fun x => by ring) rfl⟩
  have b0 : 0≤ b := by
    rw [←B.2]; apply integral_nonneg_of_ae
    --> ⊢ 0 ≤ᵐ[volume] fun x => (ee x + ∑ i, ons s (x i) - cst s) * ψ x ^ 2
    have : ∀ᵐ x : Fin 17 → Space, ∀ i j, i≠j → x i≠x j := by
      simp only [ae_all_iff]; intro i j n
      --> i j : Fin 17;  n : i ≠ j  ⊢ ∀ᵐ (a : Fin 17 → Space), a i ≠ a j
      have N := Measure.addHaar_submodule (volume : Measure (Fin 17 → Space)) (LinearMap.ker (LinearMap.proj (R:=ℝ) (φ:=fun _ : Fin 17 => Space) i-LinearMap.proj (R:=ℝ) (φ:=fun _ : Fin 17 => Space) j : (Fin 17 → Space) →ₗ[ℝ] Space)) (fun h => by have e := LinearMap.mem_ker.1 (Submodule.eq_top_iff'.1 h (Pi.single i (ek 0))); erw [LinearMap.sub_apply,LinearMap.proj_apply,LinearMap.proj_apply] at e; /-> he : HI (en (fun x => -∑ i, (mu s + vn (q s) (x i) + ons s (x i))) ψ) e✝;  l : 0 ≤ e✝ + 2 * (wn s 0 + 2 * wn s 1);  h : (LinearMap.proj i - LinearMap.proj j).ker = ⊤;  e : Pi.single i (ek 0) i - Pi.single i (ek 0) j = 0  ⊢ False -/ simp [ek,n.symm] at e)
      --> N : volume ↑(LinearMap.proj i - LinearMap.proj j).ker = 0
      exact (measure_eq_zero_iff_ae_notMem.1 N).mono fun x h => by simpa [sub_eq_zero] using h
    exact this.mono fun x h => mul_nonneg (sub_nonneg.2 (ons2 F hs x h)) (sq_nonneg _)
  have A : HI (fun x => (∑ i, 1/‖x i-ax (zz 1)‖)*ψ x^2) (Ob ψ) := ⟨by simpa only [sum_mul] using (HI.su fun i => I i (ax (zz 1))).1,by simp [Ob,mean,ax,zz]⟩
  have v (x) : vn (q s) x=vn ch x-lam s*(1/‖x-ax (zz 1)‖) := by simp [vn,q,sum_range_succ]; /-> ⊢ ch 0 * ‖x - ax (zz 0)‖⁻¹ + (ch 1 - lam s) * ‖x - ax (zz 1)‖⁻¹ + ch 2 * ‖x - ax (zz 2)‖⁻¹ + ch 3 * ‖x - ax (zz 3)‖⁻¹ = ch 0 * ‖x - ax (zz 0)‖⁻¹ + ch 1 * ‖x - ax (zz 1)‖⁻¹ + ch 2 * ‖x - ax (zz 2)‖⁻¹ + ch 3 * ‖x - ax (zz 3)‖⁻¹ - lam s * ‖x - ax (zz 1)‖⁻¹ -/ ring
  rw [Mo_e,((((he.add B).add (N.mul (17*mu s+cst s+nuclearRepulsion nuclei))).sub (A.mul (lam s))).cg (g:=en (fun x => ee x-∑ i, vn ch (x i)+nuclearRepulsion nuclei) ψ) (fun x => by
    --> x : Fin 17 → Space
    --> ⊢ en (fun x => ee x - ∑ i, vn ch (x i) + nuclearRepulsion nuclei) ψ x = en (fun x => -∑ i, (mu s + vn (q s) (x i) + ons s (x i))) ψ x + (ee x + ∑ i, ons s (x i) - cst s) * ψ x ^ 2 + (17 * mu s + cst s + nuclearRepulsion nuclei) * ψ x ^ 2 - lam s * ((∑ i, 1 / ‖x i - ax (zz 1)‖) * ψ x ^ 2)
    simp only [en,v,sum_add_distrib,sum_sub_distrib,←mul_sum,sum_const,card_univ,Fintype.card_fin,nsmul_eq_mul]; push_cast; ring) rfl).2,low]
  --> ⊢ 17 * mu s - 2 * (wn s 0 + 2 * wn s 1) + cst s + nuclearRepulsion nuclei ≤ e + b + (17 * mu s + cst s + nuclearRepulsion nuclei) * 1 - lam s * Ob ψ + lam s * Ob ψ
  linarith
lemma final (F : Facts) {a b : ℝ} (h : (E1+E2/2-low 0)/3.25< b ∧ a<(low 1-(E1+E2/2))/11) : Claim a ∧ ¬Claim b := by
  have L0 := @lower F 0 (by omega); have L1 := @lower F 1 (by omega)
  --> L0 : ∀ {ψ : (Fin 17 → Space) → ℝ}, Mo.IsState ψ → low 0 + nuclearRepulsion nuclei ≤ Mo.energy ψ + lam 0 * Ob ψ
  --> L1 : ∀ {ψ : (Fin 17 → Space) → ℝ}, Mo.IsState ψ → low 1 + nuclearRepulsion nuclei ≤ Mo.energy ψ + lam 1 * Ob ψ
  rw [show lam 0= -(13/4) by norm_num [lam]] at L0; rw [show lam 1=11 by norm_num [lam]] at L1
  --> L0 : ∀ {ψ : (Fin 17 → Space) → ℝ}, Mo.IsState ψ → low 0 + nuclearRepulsion nuclei ≤ Mo.energy ψ + -(13 / 4) * Ob ψ
  --> L1 : ∀ {ψ : (Fin 17 → Space) → ℝ}, Mo.IsState ψ → low 1 + nuclearRepulsion nuclei ≤ Mo.energy ψ + 11 * Ob ψ
  rw [show (3.25:ℝ)=13/4 by norm_num] at h
  --> h : (E1 + E2 / 2 - low 0) / (13 / 4) < b ∧ a < (low 1 - (E1 + E2 / 2)) / 11
  have U (E) (h : ∀ ψ, Mo.IsState ψ → E≤ Mo.energy ψ) : E≤ E1+E2/2+nuclearRepulsion nuclei := upper F.1 F.2.1 fun f a b c d => Mo_e f ▸ h f ⟨a,b,c,d⟩
  have bd : BddBelow (Mo.energy '' {ψ | Mo.IsState ψ}) := ⟨(44*low 0+13*low 1)/57+nuclearRepulsion nuclei,by rintro _ ⟨ψ,h,rfl⟩; /-> ψ : (Fin 17 → Space) → ℝ;  h : ψ ∈ {ψ | Mo.IsState ψ}  ⊢ (44 * low 0 + 13 * low 1) / 57 + nuclearRepulsion nuclei ≤ Mo.energy ψ -/ linarith [L0 h,L1 h]⟩
  have ne : ∃ ψ, Mo.IsState ψ := by by_contra! n; /-> n : ∀ (ψ : (Fin 17 → Space) → ℝ), ¬Mo.IsState ψ  ⊢ False -/ linarith [U (E1+E2/2+nuclearRepulsion nuclei+1) fun ψ h => (n ψ h).elim]
  have g := U Mo.groundEnergy fun ψ h => csInf_le bd ⟨ψ,h,rfl⟩
  --> g : Mo.groundEnergy ≤ E1 + E2 / 2 + nuclearRepulsion nuclei
  let S := {a | ∃ ε>0, ∀ ψ, Mo.IsState ψ → Mo.energy ψ≤ Mo.groundEnergy+ε → a≤ Ob ψ}
  have m : a∈S := ⟨low 1-(E1+E2/2)-11*a,by linarith,fun ψ h e => by linarith [L1 h]⟩
  have u : ∀ x∈S, x≤(E1+E2/2-low 0)/(13/4) := by
    rintro x ⟨ε,e0,H⟩; refine le_of_forall_pos_le_add fun d d0 => ?_
    --> x ε : ℝ;  e0 : ε > 0
    --> H : ∀ (ψ : (Fin 17 → Space) → ℝ), Mo.IsState ψ → Mo.energy ψ ≤ Mo.groundEnergy + ε → x ≤ Ob ψ;  d : ℝ
    --> d0 : 0 < d  ⊢ x ≤ (E1 + E2 / 2 - low 0) / (13 / 4) + d
    obtain ⟨_,⟨ψ,h,rfl⟩,l⟩ := exists_lt_of_csInf_lt (Set.Nonempty.image Mo.energy (s:={ψ | Mo.IsState ψ}) ne) (lt_add_of_pos_right Mo.groundEnergy (lt_min e0 d0))
    --> ψ : (Fin 17 → Space) → ℝ;  h : ψ ∈ {ψ | Mo.IsState ψ};  l : Mo.energy ψ < Mo.groundEnergy + min ε d
    linarith [H ψ h (by linarith [min_le_left ε d]),L0 h,min_le_right ε d]
  exact ⟨le_csSup (s:=S) ⟨_,u⟩ m,not_le.2 ((csSup_le ⟨a,m⟩ u).trans_lt h.1)⟩

end
theorem main : Facts → Claim (3.04213) ∧ ¬Claim (13.76638) :=
  fun F => final F F.2.2.2.2.2.2.2.2.2.2.2.2.2.2.2.2.2.1
```
